# HeN⁺: ³Σ⁺: bounds proved in Lean

## Problem

I want rigorous lower and upper bounds on the lowest energy, in hartree, of HeN⁺ with its nuclei 2.874 bohr apart, among states with the symmetry ³Σ⁺ (total spin 1, orbital angular momentum 0 about the axis, even under reflection in a plane that contains the axis). The Hamiltonian is the nonrelativistic Coulomb one, with fixed point nuclei, and the energy includes their repulsion. The Lean file below gives their positions in bohr.

## Result

The exact value is between -57.68307 and -56.41986. The bounds differ by 2.2% of the size of the lower one.

## The claim in Lean 4

```lean
import Mathlib

open MeasureTheory

abbrev Space := EuclideanSpace ℝ (Fin 3)

/-- `N` quantum particles: their masses, their potential energy, and a condition on their wave function. -/
structure Particles (N : ℕ) where
  mass : Fin N → ℝ
  potential : (Fin N → Space) → ℝ
  Allowed : ((Fin N → Space) → ℝ) → Prop

def Particles.IsState {N : ℕ} (S : Particles N) (ψ : (Fin N → Space) → ℝ) : Prop :=
  ContDiff ℝ (⊤ : ℕ∞) ψ ∧ HasCompactSupport ψ ∧ S.Allowed ψ ∧ ∫ x, ψ x ^ 2 = 1

noncomputable def kinetic {N : ℕ} (mass : Fin N → ℝ) (ψ : (Fin N → Space) → ℝ)
    (x : Fin N → Space) : ℝ :=
  ∑ i, ∑ k, fderiv ℝ ψ x (Pi.single i (EuclideanSpace.single k 1)) ^ 2 / (2 * mass i)

noncomputable def Particles.energy {N : ℕ} (S : Particles N) (ψ : (Fin N → Space) → ℝ) : ℝ :=
  ∫ x, (kinetic S.mass ψ x + S.potential x * ψ x ^ 2)

noncomputable def Particles.groundEnergy {N : ℕ} (S : Particles N) : ℝ :=
  sInf (S.energy '' {ψ | S.IsState ψ})

/-- The Pauli principle for electrons, of which the first `up` have spin up and the rest spin down. -/
def Pauli {N : ℕ} (up : ℕ) (ψ : (Fin N → Space) → ℝ) : Prop :=
  ∀ i j : Fin N, i ≠ j → (i.val < up ↔ j.val < up) → ∀ x, ψ (x ∘ Equiv.swap i j) = -ψ x

/-- The Coulomb energy of electrons at `x`, among nuclei given as (charge, position). -/
noncomputable def coulomb {N : ℕ} (nuclei : List (ℝ × Space)) (x : Fin N → Space) : ℝ :=
  ∑ i, ((∑ j ∈ Finset.Iio i, 1 / ‖x i - x j‖) - (nuclei.map fun n => n.1 / ‖x i - n.2‖).sum)

/-- The Coulomb repulsion of the nuclei, with each pair counted once. -/
noncomputable def nuclearRepulsion : List (ℝ × Space) → ℝ
  | [] => 0
  | n :: rest => (rest.map fun m => n.1 * m.1 / ‖n.2 - m.2‖).sum + nuclearRepulsion rest

/-- `N` electrons, `up` of them with spin up, among fixed nuclei. -/
noncomputable def molecule (N up : ℕ) (nuclei : List (ℝ × Space)) : Particles N where
  mass _ := 1
  potential x := coulomb nuclei x + nuclearRepulsion nuclei
  Allowed := Pauli up

/-- The same particles, with a further condition on their wave function. -/
def Particles.restrict {N : ℕ} (S : Particles N) (P : ((Fin N → Space) → ℝ) → Prop) : Particles N :=
  { S with Allowed := fun ψ => S.Allowed ψ ∧ P ψ }

/-- The same particles, with `V` added to their potential energy. -/
def Particles.perturb {N : ℕ} (S : Particles N) (V : (Fin N → Space) → ℝ) : Particles N :=
  { S with potential := fun x => S.potential x + V x }

/-- The energy levels, by the min-max principle. They are counted from 0, with multiplicity. -/
noncomputable def Particles.level {N : ℕ} (S : Particles N) (k : ℕ) : ℝ :=
  sInf {E | ∃ ψ : Fin (k + 1) → (Fin N → Space) → ℝ, ∀ c : Fin (k + 1) → ℝ, ∑ a, c a ^ 2 = 1 →
    S.IsState (∑ a, c a • ψ a) ∧ S.energy (∑ a, c a • ψ a) ≤ E}

noncomputable def mean {N : ℕ} (f ψ : (Fin N → Space) → ℝ) : ℝ :=
  ∫ x, f x * ψ x ^ 2

/-- The value of `A` in the ground state, or its least value if there are several: the lower limit of
`A ψ` as the energy of `ψ` tends to the lowest. -/
noncomputable def Particles.groundValue {N : ℕ} (S : Particles N) (A : ((Fin N → Space) → ℝ) → ℝ) : ℝ :=
  sSup {a | ∃ ε > 0, ∀ ψ, S.IsState ψ → S.energy ψ ≤ S.groundEnergy + ε → a ≤ A ψ}

/-- Fock's condition that the spin can't be raised. With `Pauli up`, it makes the total spin exactly `up - N / 2`. -/
def PureSpin {N : ℕ} (up : ℕ) (ψ : (Fin N → Space) → ℝ) : Prop :=
  ∀ j : Fin N, up ≤ j.val → ∀ x, ψ x = ∑ i : Fin N with i.val < up, ψ (x ∘ Equiv.swap i j)

/-- Applying `g` to all the positions at once multiplies `ψ` by `s`. -/
def HasSign {N : ℕ} (g : Space → Space) (s : ℝ) (ψ : (Fin N → Space) → ℝ) : Prop :=
  ∀ x, ψ (g ∘ x) = s * ψ x

noncomputable def rotateAboutZ (θ : ℝ) (r : Space) : Space :=
  !₂[Real.cos θ * r 0 - Real.sin θ * r 1, Real.sin θ * r 0 + Real.cos θ * r 1, r 2]

/-- `ψ` combines only the total orbital angular momenta `m` and `-m` about the z axis. -/
def HasAxialMomentum {N : ℕ} (m : ℕ) (ψ : (Fin N → Space) → ℝ) : Prop :=
  ∀ θ x, ψ (rotateAboutZ θ ∘ x) + ψ (rotateAboutZ (-θ) ∘ x) = 2 * Real.cos (m * θ) * ψ x

noncomputable def nuclei : List (ℝ × Space) :=
  [(7, !₂[0, 0, -0.639]), (2, !₂[0, 0, 2.235])]

noncomputable def states : Particles 8 :=
  (molecule 8 5 nuclei).restrict fun ψ =>
    PureSpin 5 ψ ∧
    HasAxialMomentum 0 ψ ∧
    HasSign (fun r => !₂[r 0, -r 1, r 2]) 1 ψ

noncomputable def quantity : ℝ :=
  states.groundEnergy

def Claim (bound : ℝ) : Prop :=
  bound ≤ quantity
```

## Numerical facts

These assertions were checked in ball arithmetic. The proof assumes them, as the proposition `Facts` about exact real numbers, with their definitions in the namespace `Numerics`. A body of `...` stands for an array in the certificate.

```python
def nS() -> Nat: ...
def nO() -> Nat: ...
def sh(i: Nat) -> Nat: ...
def dg(i: Nat) -> Nat: ...
def px(i: Nat) -> Nat: ...
def py(i: Nat) -> Nat: ...
def nt(i: Nat) -> Nat: ...
def ti(i: Nat, j: Nat) -> Nat: ...
def tj(i: Nat, j: Nat) -> Nat: ...
def tk(i: Nat, j: Nat) -> Nat: ...
def pid(i: Nat, j: Nat) -> Nat: ...
def loc(i: Nat) -> Nat: ...
def ofc(i: Nat, j: Nat) -> Nat: ...
def nb(i: Nat) -> Nat: ...
def bp(i: Nat, j: Nat) -> Nat: ...
def bq(i: Nat, j: Nat) -> Nat: ...
def bx(i: Nat, j: Nat, k: Nat) -> Nat: ...
def gN(i: Nat) -> Nat: ...
def gsrc(i: Nat, j: Nat) -> Nat: ...
def gix(i: Nat, j: Nat, k: Nat, l: Nat) -> Nat: ...
def gon(i: Nat, j: Nat, k: Nat, l: Nat) -> Nat: ...
def grk(i: Nat) -> Nat: ...
def gof(i: Nat) -> Nat: ...
def grs(i: Nat) -> Nat: ...
def nG() -> Nat: ...
def gmx() -> Nat: ...
def gFb(i: Nat, j: Nat) -> Nat: ...
def gst(i: Nat) -> Nat: ...
def cZb(i: Nat, j: Nat) -> Nat: ...
def cof(i: Nat) -> Nat: ...
def nU() -> Nat: ...
def ucn(i: Nat) -> Nat: ...
def uid(i: Nat, j: Nat) -> Nat: ...
def qid(i: Nat, j: Nat) -> Nat: ...
def nUp() -> Nat: ...
def nDn() -> Nat: ...
def sU(i: Nat, j: Nat) -> Nat: ...
def sD(i: Nat, j: Nat) -> Nat: ...
def pU(i: Nat, j: Nat) -> Nat: ...
def pD(i: Nat, j: Nat) -> Nat: ...
def nK() -> Nat: ...
def ka(i: Nat, j: Nat) -> Nat: ...
def kb(i: Nat, j: Nat) -> Nat: ...
def kp(i: Nat, j: Nat) -> Nat: ...
def ks(i: Nat, j: Nat) -> Nat: ...
def iU(i: Nat, j: Nat, k: Nat, l: Nat, m: Nat) -> Nat: ...
def iD(i: Nat, j: Nat, k: Nat, l: Nat, m: Nat) -> Nat: ...
def al(i: Nat) -> Real: ...
def ce(i: Nat) -> Real: ...
def tc(i: Nat, j: Nat) -> Real: ...
def Co(i: Nat, j: Nat) -> Real: ...
def Uo(i: Nat, j: Nat, k: Nat) -> Real: ...
def Yd(i: Nat, j: Nat) -> Real: ...
def lam() -> Real: ...
def nu() -> Real: ...
def gw(i: Nat, j: Nat, k: Nat, l: Nat) -> Real: ...
def gsc(i: Nat) -> Real: ...
def gc(i: Nat) -> Real: ...
def csc(i: Nat, j: Nat) -> Real: ...
def ucf(i: Nat, j: Nat) -> Real: ...
def kc(i: Nat) -> Real: ...
def gF(i: Nat) -> Nat:
    return gFb(0,i)+256*(gFb(1,i)+256*(gFb(2,i)+256*gFb(3,i)))
def cZ(i: Nat) -> Nat:
    return cZb(0,i)+256*(cZb(1,i)+256*(cZb(2,i)+256*cZb(3,i)))

# Hermite Gaussians; AO a = sum of tc * Hermite(ti,tj,tk) on shell sh(a)
assert all(0<al(sh(a)) and all(ti(a,m)<=dg(a) and tj(a,m)<=dg(a) and tk(a,m)<=dg(a) for m in range(nt(a))) for a in range(nO()))
def red(p: Real, q: Real) -> Real:
    return p*q/(p+q)
@table(nS(),nS())
def pe(a: Nat, b: Nat) -> Real:
    return al(a)+al(b)
@table(nS(),nS())
def pc(a: Nat, b: Nat) -> Real:
    return (al(a)*ce(a)+al(b)*ce(b))/pe(a,b)
@table(24,24)
def hc(t: Nat, n: Nat) -> Real:
    return (1 if n==0 else 0) if t==0 else (0 if n==0 else 2*hc(t-1,n-1)-2*(t-1)*hc(t-2,n-1))
@table(24)
def h0(t: Nat) -> Real:
    return 1 if t==0 else (0 if t==1 else -2*(t-1)*h0(t-2))
@table(24,24,24)
def hh(t: Nat, u: Nat, s: Nat) -> Real:
    return h0(t)*h0(u)*(-1)**s
@table(2,nS(),nS(),8,8,16)
def EE(d: Nat, a: Nat, b: Nat, i: Nat, j: Nat, t: Nat) -> Real:
    return 0 if i+j<t else ((exp(-red(al(a),al(b))*(d*(ce(a)-ce(b)))**2) if j==0 else 2*al(b)*((0 if t==0 else EE(d,a,b,i,j-1,t-1))/(2*pe(a,b))+d*(pc(a,b)-ce(b))*EE(d,a,b,i,j-1,t)+(t+1)*EE(d,a,b,i,j-1,t+1)-(j-1)*EE(d,a,b,i,j-2,t))) if i==0 else 2*al(a)*((0 if t==0 else EE(d,a,b,i-1,j,t-1))/(2*pe(a,b))+d*(pc(a,b)-ce(a))*EE(d,a,b,i-1,j,t)+(t+1)*EE(d,a,b,i-1,j,t+1)-(i-1)*EE(d,a,b,i-2,j,t)))
def dens(a: Nat, b: Nat, t: Nat, u: Nat, v: Nat) -> Real:
    return sum(tc(a,m)*tc(b,n)*(EE(0,sh(a),sh(b),ti(a,m),ti(b,n),t)*(EE(0,sh(a),sh(b),tj(a,m),tj(b,n),u)*EE(1,sh(a),sh(b),tk(a,m),tk(b,n),v))) for m in range(nt(a)) for n in range(nt(b)))
# One-electron integrals; ovl(a,b,e,f) has second derivatives in directions e,f (3 = none)
def two(e: Nat, k: Nat) -> Nat:
    return 2 if e==k else 0
def ovl(a: Nat, b: Nat, e: Nat, f: Nat) -> Real:
    return sum(tc(a,m)*tc(b,n)*(EE(0,sh(a),sh(b),ti(a,m)+two(e,0),ti(b,n)+two(f,0),0)*EE(0,sh(a),sh(b),tj(a,m)+two(e,1),tj(b,n)+two(f,1),0)*EE(1,sh(a),sh(b),tk(a,m)+two(e,2),tk(b,n)+two(f,2),0)) for m in range(nt(a)) for n in range(nt(b)))*sqrt(pi/pe(sh(a),sh(b)))**3
def zn(z: Nat) -> Real:
    return -0.639 if z==0 else 2.235
def muO(z: Nat, a: Nat, b: Nat) -> Real:
    return pe(a,b)
def dsO(z: Nat, a: Nat, b: Nat) -> Real:
    return pc(a,b)-zn(z)

@table(2,nS(),nS(),18)
def FBO(z: Nat, a: Nat, b: Nat, n: Nat) -> Real:
    return muO(z,a,b)**n*boys(n,muO(z,a,b)*dsO(z,a,b)**2)
def KCO(z: Nat, a: Nat, b: Nat, w: Nat, v: Nat) -> Real:
    return 2*pi/muO(z,a,b)*sum(hc(v,n)*(-dsO(z,a,b))**(2*n-v)*FBO(z,a,b,w+n) for n in range(v+1))
def KRO(z: Nat, a: Nat, b: Nat, w: Nat, v: Nat) -> Real:
    return -(w+1)/muO(z,a,b)**2*KCO(z,a,b,w+1,v)-w*KCO(z,a,b,w-1,v)+((4*w+2*v+3)/(2*muO(z,a,b))+dsO(z,a,b)**2)*KCO(z,a,b,w,v)+KCO(z,a,b,w,v+2)/(4*muO(z,a,b)**2)+dsO(z,a,b)/muO(z,a,b)*KCO(z,a,b,w,v+1)+2*v*dsO(z,a,b)*KCO(z,a,b,w,v-1)+v*(v-1)*KCO(z,a,b,w,v-2)

@table(2,2,nS(),nS(),6,11)
def KO(r: Nat, z: Nat, a: Nat, b: Nat, w: Nat, v: Nat) -> Real:
    return KCO(z,a,b,w,v) if r==0 else KRO(z,a,b,w,v)
def pot(r: Nat, z: Nat, a: Nat, b: Nat) -> Real:
    return sum(tc(a,m)*tc(b,n)*sum(EE(0,sh(a),sh(b),ti(a,m),ti(b,n),t)*sum(EE(0,sh(a),sh(b),tj(a,m),tj(b,n),u)*sum(EE(1,sh(a),sh(b),tk(a,m),tk(b,n),v)*(hh(t,u,0)*KO(r,z,sh(a),sh(b),t//2+u//2,v)) for v in range(tk(a,m)+tk(b,n)+1)) for u in range(tj(a,m)+tj(b,n)+1)) for t in range(ti(a,m)+ti(b,n)+1)) for m in range(nt(a)) for n in range(nt(b)))
@table(7,nO(),nO())
def MM(k: Nat, a: Nat, b: Nat) -> Real:
    return ovl(a,b,3,3) if k==0 else (sum(ovl(a,b,3,f) for f in range(3)) if k==1 else (sum(ovl(a,b,e,f) for e in range(3) for f in range(3)) if k==2 else pot((k-3)//2,(k-3)%2,a,b)))
# Orthonormal orbitals by Gram-Schmidt
@table(107,107)
def S0(i: Nat, j: Nat) -> Real:
    return sum(Co(i,a)*sum(Co(j,b)*MM(0,a,b) for b in range(107)) for a in range(107))
@table(107,107)
def GS(i: Nat, a: Nat) -> Real:
    return (1 if i==a else 0)-sum(sum(GS(j,b)*S0(i,b) for b in range(107))/sum(GS(j,b)*S0(j,b) for b in range(107))*GS(j,a) for j in range(i))
@table(107)
def GN(i: Nat) -> Real:
    return sum(GS(i,b)*S0(i,b) for b in range(107))
@table(107,107)
def TT(i: Nat, a: Nat) -> Real:
    return sum(GS(i,b)*Co(b,a) for b in range(107))/sqrt(GN(i))
def par(a: Nat) -> Nat:
    return px(a)+2*py(a)
def xr(a: Nat, b: Nat) -> Nat:
    return (a+b)%2+2*((a//2+b//2)%2)
def cl(a: Nat, b: Nat) -> Nat:
    return xr(par(a),par(b))
assert all(0<GN(i) and all(par(i)==par(a) or TT(i,a)==0 for a in range(107)) for i in range(107))
# Sums of squares: e=0 singlet, e=1 triplet
def unz(n: Nat) -> Real:
    return real(n//2) if n%2==0 else -real(n//2+1)
@table(nG(),gmx())
def GF(i: Nat, k: Nat) -> Real:
    return gsc(i)*unz(gF(gst(i)+k)) if gst(i)+k<gst(i+1) else 0
def GD(s: Nat, i: Nat, j: Nat) -> Real:
    return sum(GF(i,k)*GF(j,k) for k in range(grk(s)))
@table(nG(),1945)
def GT(i: Nat, j: Nat) -> Real:
    return GD(grs(i),i,i-j) if gof(grs(i))+j<=i else 0
def GM(s: Nat, i: Nat, j: Nat) -> Real:
    return GT(i,i-j) if grs(i)==s and gof(s)<=j and j<=i else GD(s,i,j)
def gv(e: Nat, p: Nat, r: Nat, b: Nat) -> Real:
    return gw(e,p,r,b) if gon(e,p,r,b)==1 else 0
def GG(e: Nat, p: Nat, r: Nat, q: Nat, t: Nat) -> Real:
    return sum((gw(e,p,r,b)*gw(e,q,t,b)*GM(gsrc(e,b),max(gix(e,p,r,b),gix(e,q,t,b)),min(gix(e,p,r,b),gix(e,q,t,b))) if gon(e,p,r,b)==1 and gon(e,q,t,b)==1 else 0) for b in range(gN(e)))
def gk(b: Nat, k: Nat) -> Real:
    return gc(k) if b==0 else 0
def dl(p: Nat, q: Nat) -> Real:
    return 1 if p==q else 0
@table(107,107)
def XX(p: Nat, r: Nat) -> Real:
    return sum(GG(0,a,p,a,r)+3*GG(1,a,p,a,r) for a in range(107))+2*sum(gk(b,k)*(gv(0,p,r,b)*GF(gix(0,p,r,b),k)) for b in range(gN(0)) for k in range(grk(gsrc(0,b))))+7*Yd(p,r)-(14*lam()+nu())*dl(p,r)
def ZZ(p: Nat, q: Nat, r: Nat, t: Nat) -> Real:
    return GG(0,r,p,q,t)-GG(1,r,p,q,t)-2*GG(1,t,p,q,r)-Yd(p,r)*dl(q,t)+lam()*dl(p,r)*dl(q,t)
def ZS(p: Nat, q: Nat, r: Nat, t: Nat) -> Real:
    return ZZ(p,q,r,t)+ZZ(q,p,t,r)
assert 0<=lam() and 0<=nu() and psd(107,lambda i,j: Yd(i,j)) and all(Yd(i,j)==Yd(j,i) for i in range(107) for j in range(107)) and -57.68307<=show(14/2.874-8*1.175-56*lam()-8*nu()-sum(gk(b,k)**2 for b in range(gN(0)) for k in range(grk(gsrc(0,b)))))
assert all(cl(p,q)==cl(r,t) or ZZ(p,q,r,t)==0 for p in range(107) for q in range(107) for r in range(107) for t in range(107))
# One-electron bound. Uo: 0 uA, 1 uB, 2 gA, 3 gB, 4 d (in orbitals). UU: 4, 5 plain and Laplacian parts of the residual
@table(6,228,nO())
def UU(k: Nat, i: Nat, a: Nat) -> Real:
    return Uo(k,i,a) if k<4 else (0.7671195*Uo(0,i,a)+0.32625*Uo(1,i,a)+Uo(2,i,a)+Uo(3,i,a)-(sum(Uo(4,i,p)*TT(p,a) for p in range(107)) if a<107 else 0) if k==4 else -0.355*Uo(0,i,a)-0.145*Uo(1,i,a))
@table(228,nO())
def P000(j: Nat, a: Nat) -> Real:
    return sum(UU(0,j,b)*MM(0,a,b) for b in range(nO()))
def Q000(i: Nat, j: Nat) -> Real:
    return sum(UU(0,i,a)*P000(j,a) for a in range(nO()))
# Left out here: 61 repetitive lines, which define P100, Q100, P300, Q300, P002, Q002, P522, Q522, P011, Q011, P111, Q111 and more.

def cost(i: Nat, j: Nat) -> Real:
    return (0.7671195*Q000(i,j)-0.355*Q100(i,j)-7.3059*Q300(i,j)+(7.3059**2*Q300(i,j)+2*7.3059*Q002(i,j)+Q522(i,j))/0.3059)+(0.32625*Q011(i,j)-0.145*Q111(i,j)-2.175*Q411(i,j)+(2.175**2*Q411(i,j)+2*2.175*Q013(i,j)+Q633(i,j))/0.175)+(Q044(i,j)+2*Q145(i,j)+Q255(i,j))/0.0816305
assert psd(228,lambda i,j: (2*Uo(4,i,j)-(XX(i,j) if i<107 else 0) if j<107 else 0)-cost(i,j)-0.000000001*dl(i,j))
# Two-electron bound (kernel r12)
def nPL() -> Nat: ...
def nQL() -> Nat: ...
def paL(i: Nat) -> Nat: ...
def pbL(i: Nat) -> Nat: ...
def psL(i: Nat) -> Nat: ...
def saL(i: Nat) -> Nat: ...
def sbL(i: Nat) -> Nat: ...
def dqL(i: Nat) -> Nat: ...
def xpL(i: Nat) -> Nat: ...
def ypL(i: Nat) -> Nat: ...

@table(nQL()*nQL())
def muL(c: Nat) -> Real:
    return red(pe(saL(c//nQL()),sbL(c//nQL())),pe(saL(c%nQL()),sbL(c%nQL())))
@table(nQL()*nQL())
def dsL(c: Nat) -> Real:
    return pc(saL(c//nQL()),sbL(c//nQL()))-pc(saL(c%nQL()),sbL(c%nQL()))

@table(nQL()*nQL(),19)
def FBL(c: Nat, n: Nat) -> Real:
    return muL(c)**n*boys(n,muL(c)*dsL(c)**2)
def KCL(c: Nat, w: Nat, v: Nat) -> Real:
    return 2*pi/muL(c)*sum(hc(v,n)*(-dsL(c))**(2*n-v)*FBL(c,w+n) for n in range(v+1))
def KRL(c: Nat, w: Nat, v: Nat) -> Real:
    return -(w+1)/muL(c)**2*KCL(c,w+1,v)-w*KCL(c,w-1,v)+((4*w+2*v+3)/(2*muL(c))+dsL(c)**2)*KCL(c,w,v)+KCL(c,w,v+2)/(4*muL(c)**2)+dsL(c)/muL(c)*KCL(c,w,v+1)+2*v*dsL(c)*KCL(c,w,v-1)+v*(v-1)*KCL(c,w,v-2)

@table(nQL(),nQL(),9,17)
def KTL(a: Nat, b: Nat, w: Nat, v: Nat) -> Real:
    return KRL(a*nQL()+b,w,v) if 2*w+v<=dqL(a)+dqL(b) else 0
def KML(a: Nat, b: Nat, w: Nat, v: Nat) -> Real:
    return KTL(a,b,w,v) if 2*w+v<=dqL(a)+dqL(b) else KRL(a*nQL()+b,w,v)
def dpL(x: Nat) -> Nat:
    return dg(paL(x))+dg(pbL(x))+1
@table(nPL(),9,9,9)
def DeL(x: Nat, t: Nat, u: Nat, v: Nat) -> Real:
    return dens(paL(x),pbL(x),t,u,v)
assert all(paL(x)<nO() and pbL(x)<nO() and psL(x)<nQL() and saL(psL(x))==sh(paL(x)) and sbL(psL(x))==sh(pbL(x)) and dpL(x)<=9 and all((t%2==xpL(x) and u%2==ypL(x) and t+u+v<dpL(x)) or DeL(x,t,u,v)==0 for t in range(9) for u in range(9) for v in range(9)) for x in range(nPL()))
def JL(x: Nat, y: Nat) -> Real:
    return sqrt(pi/(pe(sh(paL(x)),sh(pbL(x)))+pe(sh(paL(y)),sh(pbL(y)))))**3*sum((sum((sum(DeL(x,t,u,v)*(sum((sum((sum(DeL(y,i,j,k)*(hh(t+i,u+j,i+j+k)*KML(psL(x),psL(y),(t+i)//2+(u+j)//2,v+k)) for k in range(dpL(y)-i-j)) if j%2==ypL(y) else 0) for j in range(dpL(y)-i)) if i%2==xpL(y) else 0) for i in range(dpL(y)))) for v in range(dpL(x)-t-u)) if u%2==ypL(x) else 0) for u in range(dpL(x)-t)) if t%2==xpL(x) else 0) for t in range(dpL(x)))
@table(nPL(),nPL())
def JTL(x: Nat, y: Nat) -> Real:
    return JL(x,y) if y<=x else 0
def JSL(x: Nat, y: Nat) -> Real:
    return JTL(x,y) if y<=x else JTL(y,x)

assert all(pid(a,b)<nPL() and ((paL(pid(a,b))==a and pbL(pid(a,b))==b) or (paL(pid(a,b))==b and pbL(pid(a,b))==a)) for a in range(107) for b in range(107))
assert all(cl(p,q)==cl(r,t) or JSL(pid(p,r),pid(q,t))==0 for p in range(107) for q in range(107) for r in range(107) for t in range(107))
def od(x: Nat, c: Nat, k: Nat) -> Nat:
    return ofc(xr(cl(paL(x),pbL(x)),par(c)),k)

def A1(x: Nat, c: Nat, t: Nat) -> Real:
    return sum((TT(t,d)*JSL(x,pid(c,d)) if par(t)==par(d) else 0) for d in range(107))
@table(nPL(),107,45)
def AT1(x: Nat, c: Nat, k: Nat) -> Real:
    return A1(x,c,od(x,c,k)) if od(x,c,k)<107 else 0
def AM1(x: Nat, c: Nat, t: Nat) -> Real:
    return AT1(x,c,loc(t)) if od(x,c,loc(t))==t and t<107 else A1(x,c,t)
def B1(x: Nat, r: Nat, t: Nat) -> Real:
    return sum((TT(r,c)*AM1(x,c,t) if par(r)==par(c) else 0) for c in range(107))
@table(nPL(),107,45)
def BT1(x: Nat, c: Nat, k: Nat) -> Real:
    return B1(x,c,od(x,c,k)) if od(x,c,k)<=c else 0
def BM1(x: Nat, c: Nat, t: Nat) -> Real:
    return BT1(x,c,loc(t)) if od(x,c,loc(t))==t and t<=c else B1(x,c,t)

def A2(x: Nat, c: Nat, t: Nat) -> Real:
    return sum((TT(t,d)*BM1(pid(c,d),max(paL(x),pbL(x)),min(paL(x),pbL(x))) if par(t)==par(d) else 0) for d in range(107))
@table(nPL(),107,45)
def AT2(x: Nat, c: Nat, k: Nat) -> Real:
    return A2(x,c,od(x,c,k)) if od(x,c,k)<107 else 0
def AM2(x: Nat, c: Nat, t: Nat) -> Real:
    return AT2(x,c,loc(t)) if od(x,c,loc(t))==t and t<107 else A2(x,c,t)
def B2(x: Nat, r: Nat, t: Nat) -> Real:
    return sum((TT(r,c)*AM2(x,c,t) if par(r)==par(c) else 0) for c in range(107))
@table(nPL(),107,45)
def BT2(x: Nat, c: Nat, k: Nat) -> Real:
    return B2(x,c,od(x,c,k)) if od(x,c,k)<=c else 0
def BM2(x: Nat, c: Nat, t: Nat) -> Real:
    return BT2(x,c,loc(t)) if od(x,c,loc(t))==t and t<=c else B2(x,c,t)

def RR(p: Nat, q: Nat, r: Nat, t: Nat) -> Real:
    return BM2(pid(q,t),max(p,r),min(p,r))
def sn(b: Nat) -> Real:
    return 1 if b%2==0 else -1
def bn(b: Nat, i: Nat) -> Real:
    return 4 if bp(b,i)==bq(b,i) else 2
assert all(bp(b,i)<107 and bq(b,i)<107 and cl(bp(b,i),bq(b,i))==b//2 and all(2*(dl(bp(b,i),bp(b,j))*dl(bq(b,i),bq(b,j))+sn(b)*(dl(bp(b,i),bq(b,j))*dl(bq(b,i),bp(b,j))))==dl(i,j)*bn(b,i) for j in range(nb(b))) for b in range(8) for i in range(nb(b)))
assert all(q<p+e or (bx(e,p,q)<nb(2*cl(p,q)+e) and bp(2*cl(p,q)+e,bx(e,p,q))==p and bq(2*cl(p,q)+e,bx(e,p,q))==q) for e in range(2) for p in range(107) for q in range(107))
@table(8,nb(0),nb(0))
def RB(b: Nat, i: Nat, j: Nat) -> Real:
    return 2*(RR(bp(b,i),bq(b,i),bp(b,j),bq(b,j))+sn(b)*RR(bp(b,i),bq(b,i),bq(b,j),bp(b,j))) if i<nb(b) and j<nb(b) else 0
@table(8,nb(0),nb(0))
def CB(b: Nat, i: Nat, j: Nat) -> Real:
    return bn(b,i)*csc(b,i)*csc(b,j)*unz(cZ(cof(b)+max(i,j)*(max(i,j)+1)//2+min(i,j))) if i<nb(b) and j<nb(b) else 0
def ZB(b: Nat, i: Nat, j: Nat) -> Real:
    return 2*(ZS(bp(b,i),bq(b,i),bp(b,j),bq(b,j))+sn(b)*ZS(bp(b,i),bq(b,i),bq(b,j),bp(b,j)))
def BZ(b: Nat, i: Nat, j: Nat) -> Real:
    return (RB(b,i,j) if j<nb(b) else -2*sum(RB(b,i,k)*CB(b,j-nb(b),k) for k in range(nb(b)))) if i<nb(b) else (0 if j<nb(b) else 2*bn(b,i-nb(b))*CB(b,j-nb(b),i-nb(b))-ZB(b,i-nb(b),j-nb(b)))
assert all(psd(nb(2*c+e)+nb(2*c+e),lambda i,j: BZ(2*c+e,i,j)) for c in range(4) for e in range(2))
# Upper bound
def nPV() -> Nat: ...
def nQV() -> Nat: ...
def paV(i: Nat) -> Nat: ...
def pbV(i: Nat) -> Nat: ...
def psV(i: Nat) -> Nat: ...
def saV(i: Nat) -> Nat: ...
def sbV(i: Nat) -> Nat: ...
def dqV(i: Nat) -> Nat: ...
def xpV(i: Nat) -> Nat: ...
def ypV(i: Nat) -> Nat: ...

@table(nQV()*nQV())
def muV(c: Nat) -> Real:
    return red(pe(saV(c//nQV()),sbV(c//nQV())),pe(saV(c%nQV()),sbV(c%nQV())))
@table(nQV()*nQV())
def dsV(c: Nat) -> Real:
    return pc(saV(c//nQV()),sbV(c//nQV()))-pc(saV(c%nQV()),sbV(c%nQV()))

@table(nQV()*nQV(),15)
def FBV(c: Nat, n: Nat) -> Real:
    return muV(c)**n*boys(n,muV(c)*dsV(c)**2)
def KCV(c: Nat, w: Nat, v: Nat) -> Real:
    return 2*pi/muV(c)*sum(hc(v,n)*(-dsV(c))**(2*n-v)*FBV(c,w+n) for n in range(v+1))
def KRV(c: Nat, w: Nat, v: Nat) -> Real:
    return -(w+1)/muV(c)**2*KCV(c,w+1,v)-w*KCV(c,w-1,v)+((4*w+2*v+3)/(2*muV(c))+dsV(c)**2)*KCV(c,w,v)+KCV(c,w,v+2)/(4*muV(c)**2)+dsV(c)/muV(c)*KCV(c,w,v+1)+2*v*dsV(c)*KCV(c,w,v-1)+v*(v-1)*KCV(c,w,v-2)

@table(nQV(),nQV(),7,13)
def KTV(a: Nat, b: Nat, w: Nat, v: Nat) -> Real:
    return KCV(a*nQV()+b,w,v) if 2*w+v<=dqV(a)+dqV(b) else 0
def KMV(a: Nat, b: Nat, w: Nat, v: Nat) -> Real:
    return KTV(a,b,w,v) if 2*w+v<=dqV(a)+dqV(b) else KCV(a*nQV()+b,w,v)
def dpV(x: Nat) -> Nat:
    return dg(paV(x))+dg(pbV(x))+1
@table(nPV(),9,9,9)
def DeV(x: Nat, t: Nat, u: Nat, v: Nat) -> Real:
    return dens(paV(x),pbV(x),t,u,v)
assert all(paV(x)<nO() and pbV(x)<nO() and psV(x)<nQV() and saV(psV(x))==sh(paV(x)) and sbV(psV(x))==sh(pbV(x)) and dpV(x)<=9 and all((t%2==xpV(x) and u%2==ypV(x) and t+u+v<dpV(x)) or DeV(x,t,u,v)==0 for t in range(9) for u in range(9) for v in range(9)) for x in range(nPV()))
def JV(x: Nat, y: Nat) -> Real:
    return sqrt(pi/(pe(sh(paV(x)),sh(pbV(x)))+pe(sh(paV(y)),sh(pbV(y)))))**3*sum((sum((sum(DeV(x,t,u,v)*(sum((sum((sum(DeV(y,i,j,k)*(hh(t+i,u+j,i+j+k)*KMV(psV(x),psV(y),(t+i)//2+(u+j)//2,v+k)) for k in range(dpV(y)-i-j)) if j%2==ypV(y) else 0) for j in range(dpV(y)-i)) if i%2==xpV(y) else 0) for i in range(dpV(y)))) for v in range(dpV(x)-t-u)) if u%2==ypV(x) else 0) for u in range(dpV(x)-t)) if t%2==xpV(x) else 0) for t in range(dpV(x)))
@table(nPV(),nPV())
def JTV(x: Nat, y: Nat) -> Real:
    return JV(x,y) if y<=x else 0
def JSV(x: Nat, y: Nat) -> Real:
    return JTV(x,y) if y<=x else JTV(y,x)

assert all(uid(o,a)<nO() and all(qid(uid(o,a),uid(p,b))<nPV() and ((paV(qid(uid(o,a),uid(p,b)))==uid(o,a) and pbV(qid(uid(o,a),uid(p,b)))==uid(p,b)) or (paV(qid(uid(o,a),uid(p,b)))==uid(p,b) and pbV(qid(uid(o,a),uid(p,b)))==uid(o,a))) for p in range(nU()) for b in range(ucn(p))) for o in range(nU()) for a in range(ucn(o)))
def oM(k: Nat, o: Nat, p: Nat) -> Real:
    return sum(ucf(o,a)*sum(ucf(p,b)*MM(k,uid(o,a),uid(p,b)) for b in range(ucn(p))) for a in range(ucn(o)))
@table(nU(),nU())
def oS(o: Nat, p: Nat) -> Real:
    return oM(0,o,p)
@table(nU(),nU())
def oH(o: Nat, p: Nat) -> Real:
    return -oM(1,o,p)/2-7*oM(3,o,p)-2*oM(4,o,p)
@table(nPV(),nU(),nU())
def oW(x: Nat, o: Nat, p: Nat) -> Real:
    return sum(ucf(o,a)*sum(ucf(p,b)*JSV(x,qid(uid(o,a),uid(p,b))) for b in range(ucn(p))) for a in range(ucn(o)))
@table(nU(),nU(),nU(),nU())
def oV(o: Nat, p: Nat, q: Nat, r: Nat) -> Real:
    return sum(ucf(o,a)*sum(ucf(p,b)*oW(qid(uid(o,a),uid(p,b)),q,r) for b in range(ucn(p))) for a in range(ucn(o)))

assert all(all(pU(k,i)<5 and all(i==j or pU(k,i)!=pU(k,j) for j in range(5)) for i in range(5)) and all(k==l or sum(pU(k,i)*5**i for i in range(5))!=sum(pU(l,i)*5**i for i in range(5)) for l in range(120)) for k in range(120))
@table(120)
def sgU(k: Nat) -> Real:
    return prod(prod((-1 if i<j and pU(k,j)<=pU(k,i) else 1) for j in range(5)) for i in range(5))
def ovU(a: Nat, b: Nat, k: Nat, i: Nat) -> Real:
    return oS(sU(a,i),sU(b,pU(k,i)))
def cfU(a: Nat, b: Nat, k: Nat, i: Nat) -> Real:
    return prod((1 if l==i else ovU(a,b,k,l)) for l in range(5))
@table(nUp(),nUp())
def SSU(a: Nat, b: Nat) -> Real:
    return sum(sgU(k)*prod(ovU(a,b,k,l) for l in range(5)) for k in range(120))
@table(nUp(),nUp())
def HHU(a: Nat, b: Nat) -> Real:
    return sum(sgU(k)*sum(oH(sU(a,i),sU(b,pU(k,i)))*cfU(a,b,k,i)+sum(oV(sU(a,i),sU(b,pU(k,i)),sU(a,j),sU(b,pU(k,j)))*prod((1 if l==i or l==j else ovU(a,b,k,l)) for l in range(5)) for j in range(i)) for i in range(5)) for k in range(120))
@table(nUp(),nUp(),5,5)
def CCU(a: Nat, b: Nat, i: Nat, j: Nat) -> Real:
    return sum((sgU(k)*cfU(a,b,k,i) if pU(k,i)==j else 0) for k in range(120))

assert all(all(pD(k,i)<3 and all(i==j or pD(k,i)!=pD(k,j) for j in range(3)) for i in range(3)) and all(k==l or sum(pD(k,i)*5**i for i in range(3))!=sum(pD(l,i)*5**i for i in range(3)) for l in range(6)) for k in range(6))
@table(6)
def sgD(k: Nat) -> Real:
    return prod(prod((-1 if i<j and pD(k,j)<=pD(k,i) else 1) for j in range(3)) for i in range(3))
def ovD(a: Nat, b: Nat, k: Nat, i: Nat) -> Real:
    return oS(sD(a,i),sD(b,pD(k,i)))
def cfD(a: Nat, b: Nat, k: Nat, i: Nat) -> Real:
    return prod((1 if l==i else ovD(a,b,k,l)) for l in range(3))
@table(nDn(),nDn())
def SSD(a: Nat, b: Nat) -> Real:
    return sum(sgD(k)*prod(ovD(a,b,k,l) for l in range(3)) for k in range(6))
@table(nDn(),nDn())
def HHD(a: Nat, b: Nat) -> Real:
    return sum(sgD(k)*sum(oH(sD(a,i),sD(b,pD(k,i)))*cfD(a,b,k,i)+sum(oV(sD(a,i),sD(b,pD(k,i)),sD(a,j),sD(b,pD(k,j)))*prod((1 if l==i or l==j else ovD(a,b,k,l)) for l in range(3)) for j in range(i)) for i in range(3)) for k in range(6))
@table(nDn(),nDn(),3,3)
def CCD(a: Nat, b: Nat, i: Nat, j: Nat) -> Real:
    return sum((sgD(k)*cfD(a,b,k,i) if pD(k,i)==j else 0) for k in range(6))
def oty(i: Nat) -> Nat: ...

assert all((oty(o)!=0 or all(nt(uid(o,a))==1 and tc(uid(o,a),0)==1 and ti(uid(o,a),0)==0 and tj(uid(o,a),0)==0 for a in range(ucn(o)))) and (oty(o)!=1 or (ucn(o+1)==ucn(o) and all((nt(uid(o,a))==1 and tc(uid(o,a),0)==1 and ti(uid(o,a),0)==1 and tj(uid(o,a),0)==0) and (nt(uid(o+1,a))==1 and tc(uid(o+1,a),0)==1 and ti(uid(o+1,a),0)==0 and tj(uid(o+1,a),0)==1) and ucf(o+1,a)==ucf(o,a) and sh(uid(o+1,a))==sh(uid(o,a)) and tk(uid(o+1,a),0)==tk(uid(o,a),0) for a in range(ucn(o))))) for o in range(nU()))
# Geminal g of configuration k: orbitals ka,kb, pi flag kp, symmetrised flag ks. Slots (0,5),(1,6),(2,7),(3,4)
assert all(ka(k,g)<nU() and kb(k,g)<nU() and kp(k,g)<2 and ks(k,g)<2 and oty(ka(k,g))==kp(k,g) and oty(kb(k,g))==kp(k,g) and (g==3 or ks(k,g)==1 or ka(k,g)==kb(k,g)) for k in range(nK()) for g in range(4))
def gn(k: Nat, g: Nat) -> Nat:
    return (kp(k,g)+1)*(ks(k,g)+1)
def ga(k: Nat, g: Nat, j: Nat) -> Nat:
    return (ka(k,g) if j<=kp(k,g) else kb(k,g))+j%(kp(k,g)+1)
def gb(k: Nat, g: Nat, j: Nat) -> Nat:
    return (kb(k,g) if j<=kp(k,g) else ka(k,g))+j%(kp(k,g)+1)
assert all(iU(k,a,b,c,d)<nUp() and iD(k,a,b,c,d)<nDn() and sU(iU(k,a,b,c,d),0)==ga(k,0,a) and sU(iU(k,a,b,c,d),1)==ga(k,1,b) and sU(iU(k,a,b,c,d),2)==ga(k,2,c) and sU(iU(k,a,b,c,d),3)==ga(k,3,d) and sU(iU(k,a,b,c,d),4)==gb(k,3,d) and sD(iD(k,a,b,c,d),0)==gb(k,0,a) and sD(iD(k,a,b,c,d),1)==gb(k,1,b) and sD(iD(k,a,b,c,d),2)==gb(k,2,c) for k in range(nK()) for a in range(gn(k,0)) for b in range(gn(k,1)) for c in range(gn(k,2)) for d in range(gn(k,3)))
assert all(sU(a,i)<nU() for a in range(nUp()) for i in range(5)) and all(sD(a,i)<nU() for a in range(nDn()) for i in range(3))
def dS(a: Nat, c: Nat, b: Nat, d: Nat) -> Real:
    return SSU(a,b)*SSD(c,d)
def dH(a: Nat, c: Nat, b: Nat, d: Nat) -> Real:
    return HHU(a,b)*SSD(c,d)+SSU(a,b)*HHD(c,d)+sum(CCU(a,b,i,m)*sum(CCD(c,d,j,n)*oV(sD(c,j),sD(d,n),sU(a,i),sU(b,m)) for j in range(3) for n in range(3)) for i in range(5) for m in range(5))
totS = sum(kc(k)*sum(sum(kc(l)*sum(dS(iU(k,a,b,c,d),iD(k,a,b,c,d),iU(l,e,f,g,h),iD(l,e,f,g,h)) for e in range(gn(l,0)) for f in range(gn(l,1)) for g in range(gn(l,2)) for h in range(gn(l,3))) for l in range(nK())) for a in range(gn(k,0)) for b in range(gn(k,1)) for c in range(gn(k,2)) for d in range(gn(k,3))) for k in range(nK()))
totH = sum(kc(k)*sum(sum(kc(l)*sum(dH(iU(k,a,b,c,d),iD(k,a,b,c,d),iU(l,e,f,g,h),iD(l,e,f,g,h)) for e in range(gn(l,0)) for f in range(gn(l,1)) for g in range(gn(l,2)) for h in range(gn(l,3))) for l in range(nK())) for a in range(gn(k,0)) for b in range(gn(k,1)) for c in range(gn(k,2)) for d in range(gn(k,3))) for k in range(nK()))
assert 0<totS and show(totH/totS+14/2.874)<-56.41986
```

The certificate's arrays, by value or by size: Co: 107 × 107; Uo: 5 × 228 × 655; gc: 425; gw: 2 × 107 × 107 × 18; gix: 2 × 107 × 107 × 18; gon: 2 × 107 × 107 × 18; gsrc: 2 × 18; grk = [425, 116, 368, 80, 430, 398, 272, 263, 152, 171, 67, 89, 24, 41, 9, 12, 2, 2, 0, 0]; gof: 20; grs: 13696; gsc: 13696; gN = [18, 18]; nG = 13696; gmx = 430; gst: 13697; Yd: 107 × 107; lam = 0.1520968055725098; nu = 4.47384227655358e-05; px: 107; py: 107; ofc: 4 × 45; loc: 107; bx: 2 × 107 × 107; bp: 8 × 1763; bq: 8 × 1763; nb = [1763, 1656, 1425, 1425, 1425, 1425, 1165, 1165]; csc: 8 × 1763; cof = [0, 1554966, 2926962, 3942987, 4959012, 5975037, 6991062, 7670257, 8349452]; nU = 25; oty = [0, 0, 0, 0, 0, 0, 0, 0, 0, 0, 0, 0, 0, 1, 2, 1, 2, 1, 2, 1, 2, 1, 2, 1, 2]; ucn = [31, 31, 31, 31, 31, 31, 31, 31, 31, 31, 31, 31, 31, 12, 12, 12, 12, 12, 12, 12, 12, 12, 12, 12, 12]; uid: 25 × 31; ucf: 25 × 31; nUp = 520; nDn = 168; sU: 520 × 5; sD: 168 × 3; iU: 350 × 4 × 4 × 4 × 4; iD: 350 × 4 × 4 × 4 × 4; nK = 350; kc: 350; ka: 350 × 4; kb: 350 × 4; kp: 350 × 4; ks: 350 × 4; pU: 120 × 5; pD = [[0, 1, 2], [0, 2, 1], [1, 0, 2], [1, 2, 0], [2, 0, 1], [2, 1, 0]]; nS = 174; nO = 655; sh: 655; dg: 655; al: 174; ce: 174; nt: 655; tc: 655 × 6; ti: 655 × 6; tj: 655 × 6; tk: 655 × 6; pid: 107 × 107; nPL = 5778; nQL = 561; paL: 5778; pbL: 5778; psL: 5778; saL: 561; sbL: 561; dqL: 561; xpL: 5778; ypL: 5778; qid: 655 × 655; nPV = 1540; nQV = 496; paV: 1540; pbV: 1540; psV: 1540; saV: 496; sbV: 496; dqV: 496; xpV: 1540; ypV: 1540; ….

The calls to `show` printed:

```text
[-57.62961298016571672711684 +/- 3.48e-24]
[-56.41986151106918148065051 +/- 1.05e-25]
```

## Proof

Comments that start with `-->` or `/->` are Lean's own output: what is new in the first goal and its hypotheses before the next tactic, apart from very long entries. In them, … is a subterm that hasn't changed since that goal or hypothesis was last shown.

```lean
noncomputable section
open MeasureTheory Finset Real
set_option maxHeartbeats 200000
section
variable {X : Type} [NormedAddCommGroup X] [MeasureSpace X]
@[fun_prop] def Dec (f : X → ℝ) : Prop := Measurable f ∧ ∃ e>0, ∃ C, ∀ x, |f x| ≤ C*exp (-e*‖x‖)
@[fun_prop] def Tm (f : X → ℝ) : Prop := Measurable f ∧ ∀ e>0, ∃ C, ∀ x, |f x| ≤ C*exp (e*‖x‖)
variable {f g w : X → ℝ}
lemma cpos {a C t : ℝ} (h : |a| ≤ C*exp t) : 0≤C := nonneg_of_mul_nonneg_left ((abs_nonneg _).trans h) (exp_pos _)
lemma bmul {a b C D s t u : ℝ} (h : |a| ≤ C*exp s) (k : |b| ≤ D*exp t) (e : u=s+t) : |a*b| ≤ C*D*exp u := by
  rw [abs_mul,e,exp_add]; exact (mul_le_mul h k (abs_nonneg _) ((abs_nonneg _).trans h)).trans_eq (by ring)
lemma Tm.bdd (h : Measurable f) (C) (b : ∀ x, |f x| ≤ C) : Tm f :=
  ⟨h,fun e he => ⟨C,fun x => (b x).trans (le_mul_of_one_le_right ((abs_nonneg _).trans (b x)) (one_le_exp (by positivity)))⟩⟩
lemma Dec.bdd (h : Dec f) : ∃ C, ∀ x, |f x| ≤ C := by
  obtain ⟨m,e,he,C,h⟩ := h
  exact ⟨C,fun x => (h x).trans (mul_le_of_le_one_right (cpos (h x)) (exp_le_one_iff.2 (by nlinarith [norm_nonneg x])))⟩
@[fun_prop] lemma Dec.tm (h : Dec f) : Tm f := h.bdd.elim (Tm.bdd h.1)
@[fun_prop] lemma Tm.const (c : ℝ) : Tm fun _ : X => c := Tm.bdd measurable_const _ fun _ => le_rfl
@[fun_prop] lemma Tm.mul (h : Tm f) (k : Tm g) : Tm fun x => f x*g x := ⟨h.1.mul k.1,fun e he => by
  --> ⊢ ∃ C, ∀ (x : X), |(fun x => f x * g x) x| ≤ C * rexp (e * ‖x‖)
  obtain ⟨C,h⟩ := h.2 _ (half_pos he); obtain ⟨D,k⟩ := k.2 _ (half_pos he)
  --> C : ℝ;  h : ∀ (x : X), |f x| ≤ C * rexp (e / 2 * ‖x‖);  D : ℝ
  --> k : ∀ (x : X), |g x| ≤ D * rexp (e / 2 * ‖x‖)
  exact ⟨C*D,fun x => bmul (h x) (k x) (by ring)⟩⟩
@[fun_prop] lemma Tm.add (h : Tm f) (k : Tm g) : Tm fun x => f x+g x := ⟨h.1.add k.1,fun e he => by
  --> ⊢ ∃ C, ∀ (x : X), |(fun x => f x + g x) x| ≤ C * rexp (e * ‖x‖)
  obtain ⟨C,h⟩ := h.2 _ he; obtain ⟨D,k⟩ := k.2 _ he
  --> C : ℝ;  h : ∀ (x : X), |f x| ≤ C * rexp (e * ‖x‖);  D : ℝ;  k : ∀ (x : X), |g x| ≤ D * rexp (e * ‖x‖)
  exact ⟨C+D,fun x => by linarith [h x,k x,abs_add_le (f x) (g x)]⟩⟩
@[fun_prop] lemma Tm.neg (h : Tm f) : Tm fun x => -f x := by simpa using (Tm.const (-1)).mul h
@[fun_prop] lemma Tm.sub (h : Tm f) (k : Tm g) : Tm fun x => f x-g x := h.add k.neg
@[fun_prop] lemma Tm.pow (h : Tm f) (n : ℕ) : Tm fun x => f x^n := by
  induction n with
  | zero => simpa using Tm.const 1
  | succ n i => exact i.mul h
@[fun_prop] lemma Tm.dec (h : Tm f) (k : Dec g) : Dec fun x => f x*g x := by
  obtain ⟨m,e,he,D,k⟩ := k; obtain ⟨C,b⟩ := h.2 _ (half_pos he)
  --> m : Measurable g;  e : ℝ;  he : e > 0;  D : ℝ;  k : ∀ (x : X), |g x| ≤ D * rexp (-e * ‖x‖);  C : ℝ
  --> b : ∀ (x : X), |f x| ≤ C * rexp (e / 2 * ‖x‖)
  exact ⟨h.1.mul m,_,half_pos he,C*D,fun x => bmul (b x) (k x) (by ring)⟩
@[fun_prop] lemma Dec.mt (h : Dec f) (k : Tm g) : Dec fun x => f x*g x := by simpa only [mul_comm] using k.dec h
lemma Dec.mul (h : Dec f) (k : Dec g) : Dec fun x => f x*g x := h.mt k.tm
lemma Dec.cm (h : Dec f) (c : ℝ) : Dec fun x => c*f x := (Tm.const c).dec h
lemma Dec.zero : Dec fun _ : X => 0 := ⟨measurable_const,1,one_pos,0,by simp⟩
@[fun_prop] lemma Dec.add (h : Dec f) (k : Dec g) : Dec fun x => f x+g x := by
  obtain ⟨m,e,he,C,h⟩ := h; obtain ⟨n,d,hd,D,k⟩ := k
  refine ⟨m.add n,min e d,lt_min he hd,C+D,fun x => (abs_add_le _ _).trans ((add_le_add (h x) (k x)).trans ?_)⟩
  have := cpos (h x); have := cpos (k x)
  rw [add_mul]; gcongr <;> simp
@[fun_prop] lemma Dec.neg (h : Dec f) : Dec fun x => -f x := by simpa using h.cm (-1)
@[fun_prop] lemma Dec.sub (h : Dec f) (k : Dec g) : Dec fun x => f x-g x := h.add k.neg
lemma Dec.sq (h : Dec f) : Dec fun x => f x^2 := by simpa only [pow_two] using h.mul h
variable (X) in
def DS : Submodule ℝ (X → ℝ) where
  carrier := {f | Dec f}
  zero_mem' := Dec.zero
  add_mem' := Dec.add
  smul_mem' c _ h := Dec.cm h c
lemma dec (f : DS X) : Dec f.1 := f.2
lemma Dec.sum {ι : Type*} (s : Finset ι) {f : ι → X → ℝ} (h : ∀ i∈s, Dec (f i)) : Dec fun x => ∑ i∈s,f i x := by
  rw [← Finset.sum_fn]; exact (DS X).sum_mem h
lemma Dec.cmp {Y : Type} [NormedAddCommGroup Y] [MeasureSpace Y] (h : Dec f) {u : Y → X} (m : Measurable u)
    (a b : ℝ) (ha : 0<a) (k : ∀ y, ‖y‖ ≤ a*(‖u y‖+b)) : Dec fun y => f (u y) := by
  obtain ⟨n,e,he,C,h⟩ := h
  --> n : Measurable f;  e : ℝ;  he : e > 0;  C : ℝ;  h : ∀ (x : X), |f x| ≤ C * rexp (-e * ‖x‖)
  refine ⟨n.comp m,e/a,by positivity,C*exp (e*b),fun y => (h _).trans ?_⟩
  --> y : Y  ⊢ C * rexp (-e * ‖u y‖) ≤ C * rexp (e * b) * rexp (-(e / a) * ‖y‖)
  have := cpos (h 0)
  --> this : 0 ≤ C
  rw [mul_assoc,← exp_add]; gcongr
  --> ⊢ -e * ‖u y‖ ≤ e * b + -(e / a) * ‖y‖
  linear_combination e*((div_le_iff₀' ha).2 (k y))
lemma Dec.ten {Y : Type} [NormedAddCommGroup Y] [MeasureSpace Y] {g : Y → ℝ} (h : Dec f) (k : Dec g) : Dec fun z : X×Y => f z.1*g z.2 := by
  obtain ⟨m,e,he,C,h⟩ := h; obtain ⟨n,d,hd,D,k⟩ := k
  --> m : Measurable f;  e : ℝ;  he : e > 0;  C : ℝ;  h : ∀ (x : X), |f x| ≤ C * rexp (-e * ‖x‖)
  --> n : Measurable g;  d : ℝ;  hd : d > 0;  D : ℝ;  k : ∀ (x : Y), |g x| ≤ D * rexp (-d * ‖x‖)
  refine ⟨by fun_prop,min e d,lt_min he hd,C*D,fun x => (bmul (h _) (k _) rfl).trans ?_⟩
  --> x : X × Y  ⊢ C * D * rexp (-e * ‖x.1‖ + -d * ‖x.2‖) ≤ C * D * rexp (-min e d * ‖x‖)
  have := cpos (h 0); have := cpos (k 0)
  --> this✝ : 0 ≤ C;  this : 0 ≤ D
  gcongr
  --> ⊢ -e * ‖x.1‖ + -d * ‖x.2‖ ≤ -min e d * ‖x‖
  rw [Prod.norm_def]
  --> ⊢ -e * ‖x.1‖ + -d * ‖x.2‖ ≤ -min e d * max ‖x.1‖ ‖x.2‖
  rcases max_choice ‖x.1‖ ‖x.2‖ with q|q <;> rw [q] <;> nlinarith [min_le_left e d,min_le_right e d,norm_nonneg x.1,norm_nonneg x.2]
def Wt (w : X → ℝ) := ∀ f, Dec f → Integrable fun x => w x*f x
def BF (h : Wt w) : DS X →ₗ[ℝ] DS X →ₗ[ℝ] ℝ := LinearMap.mk₂ ℝ (fun f g => ∫ x,w x*(f.1 x*g.1 x))
  (fun a b c => by rw [← integral_add (h _ ((dec a).mul c.2)) (h _ ((dec b).mul c.2))]; /-> ⊢ ∫ (x : X), w x * (↑(a + b) x * ↑c x) = ∫ (a_1 : X), w a_1 * (↑a a_1 * ↑c a_1) + w a_1 * (↑b a_1 * ↑c a_1) -/ simp [mul_add,add_mul])
  (fun a b c => by rw [← integral_smul]; congr 1; ext x; simp; /-> x : X  ⊢ w x * (a * ↑b x * ↑c x) = a * (w x * (↑b x * ↑c x)) -/ ring)
  (fun a b c => by rw [← integral_add (h _ ((dec a).mul b.2)) (h _ ((dec a).mul c.2))]; /-> ⊢ ∫ (x : X), w x * (↑a x * ↑(b + c) x) = ∫ (a_1 : X), w a_1 * (↑a a_1 * ↑b a_1) + w a_1 * (↑a a_1 * ↑c a_1) -/ simp [mul_add])
  (fun a b c => by rw [← integral_smul]; congr 1; ext x; simp; /-> x : X  ⊢ w x * (↑b x * (a * ↑c x)) = a * (w x * (↑b x * ↑c x)) -/ ring)
lemma BF_ap (h : Wt w) (f g : DS X) : BF h f g = ∫ x,w x*(f.1 x*g.1 x) := rfl
lemma BF_sym (h : Wt w) (f g : DS X) : BF h f g = BF h g f := by simp only [BF_ap,mul_comm]
def HI (f : X → ℝ) (a : ℝ) := Integrable f ∧ ∫ x,f x=a
lemma HI.add {a b} (h : HI f a) (k : HI g b) : HI (fun x => f x+g x) (a+b) := ⟨h.1.add k.1,by rw [integral_add h.1 k.1,h.2,k.2]⟩
lemma HI.sub {a b} (h : HI f a) (k : HI g b) : HI (fun x => f x-g x) (a-b) := ⟨h.1.sub k.1,by rw [integral_sub h.1 k.1,h.2,k.2]⟩
lemma HI.cm {a} (h : HI f a) (c : ℝ) : HI (fun x => c*f x) (c*a) := ⟨h.1.const_mul c,by rw [integral_const_mul,h.2]⟩
lemma HI.sum {ι : Type*} (s : Finset ι) {f : ι → X → ℝ} {a : ι → ℝ} (h : ∀ i∈s, HI (f i) (a i)) : HI (fun x => ∑ i∈s,f i x) (∑ i∈s,a i) := …  -- left out, as it's much like another proof
lemma HI.eq {a b} (h : HI f a) (k : HI g b) (e : ∀ x,f x=g x) : a=b := by rw [← h.2,← k.2,funext e]
lemma HI.le {a b} (h : HI f a) (k : HI g b) (e : ∀ᵐ x,f x≤g x) : a≤b := by rw [← h.2,← k.2]; exact integral_mono_ae h.1 k.1 e
lemma HI.cg {a} (h : HI f a) (e : ∀ x,f x=g x) : HI g a := funext e ▸ h
lemma HI.pos {a} (h : HI f a) (e : ∀ᵐ x,0≤f x) : 0≤a := h.2 ▸ integral_nonneg_of_ae e
lemma BF_hi (h : Wt w) (f g : DS X) : HI (fun x => w x*(f.1 x*g.1 x)) (BF h f g) := ⟨h _ ((dec f).mul g.2),rfl⟩
variable [NormedSpace ℝ X] [FiniteDimensional ℝ X] [BorelSpace X]
lemma Tm.lin (m : Measurable f) (a b : ℝ) (ha : 0≤a) (hb : 0≤b) (h : ∀ x, |f x| ≤ a*‖x‖+b) : Tm f := ⟨m,fun e he => ⟨a/e+b,fun x => by
  --> ⊢ |f x| ≤ (a / e + b) * rexp (e * ‖x‖)
  have p : ‖x‖ ≤ exp (e*‖x‖)/e := (le_div_iff₀' he).2 (by linarith [add_one_le_exp (e*‖x‖)])
  have q : 1≤exp (e*‖x‖) := one_le_exp (by positivity)
  linear_combination h x+a*p+b*q⟩⟩
lemma Tm.clm (l : X →L[ℝ] ℝ) : Tm l := Tm.lin l.measurable ‖l‖ 0 (norm_nonneg _) le_rfl fun x => by simpa using l.le_opNorm x
lemma Tm.dist (c : X) : Tm fun x => ‖x-c‖ := Tm.lin (by fun_prop) 1 ‖c‖ zero_le_one (norm_nonneg _) fun x => by simpa using norm_sub_le x c
lemma Dec.shift (h : Dec f) (c : X) : Dec fun x => f (x+c) := h.cmp (by fun_prop) 1 ‖c‖ one_pos fun x => by simpa using norm_sub_le (x+c) c
lemma Dec.cs (h : Continuous f) (k : HasCompactSupport f) : Dec f := by
  obtain ⟨C,b⟩ := (h.mul (continuous_norm.rexp)).bounded_above_of_compact_support k.mul_right
  --> C : ℝ;  b : ∀ (x : X), ‖(f * fun y => rexp ‖y‖) x‖ ≤ C
  refine ⟨h.measurable,1,one_pos,C,fun x => ?_⟩
  --> x : X  ⊢ |f x| ≤ C * rexp (-1 * ‖x‖)
  rw [neg_one_mul,exp_neg,le_mul_inv_iff₀ (exp_pos _)]; /-> ⊢ |f x| * rexp ‖x‖ ≤ C -/ simpa using b x
lemma dec_exp {e : ℝ} (h : 0<e) : Dec fun x : X => exp (-e*‖x‖) := ⟨by fun_prop,e,h,1,by simp⟩
variable [(volume : Measure X).IsAddHaarMeasure]
lemma Dec.int (h : Dec f) : Integrable f := by
  obtain ⟨C,b⟩ := (h.mt (((Tm.const 1).add (Tm.dist 0)).pow (Module.finrank ℝ X+1))).bdd
  --> C : ℝ;  b : ∀ (x : X), |f x * (1 + ‖x - 0‖) ^ (Module.finrank ℝ X + 1)| ≤ C
  refine ((integrable_one_add_norm (r:=(Module.finrank ℝ X+1:ℕ)) (by simp)).const_mul C).mono' h.1.aestronglyMeasurable (.of_forall fun x => ?_)
  --> x : X  ⊢ ‖f x‖ ≤ C * (1 + ‖x‖) ^ (-↑(Module.finrank ℝ X + 1))
  rw [rpow_neg (by positivity),rpow_natCast,le_mul_inv_iff₀ (by positivity)]
  --> ⊢ ‖f x‖ * (1 + ‖x‖) ^ (Module.finrank ℝ X + 1) ≤ C
  simpa [abs_of_nonneg (show 0≤1+‖x‖ by positivity)] using b x
lemma Dec.hi (h : Dec f) : HI f (∫ x,f x) := ⟨h.int,rfl⟩
lemma Tm.wt (h : Tm w) : Wt w := fun _ k => (h.dec k).int
lemma w1 : Wt fun _ : X => 1 := (Tm.const 1).wt
lemma Wt.invol (h : Wt w) (l : X →ₗ[ℝ] X) (i : ∀ x,l (l x)=x) : Wt fun x => w (l x) := by
  intro f hf
  --> f : X → ℝ;  hf : Dec f  ⊢ Integrable (fun x => (fun x => w (l x)) x * f x) volume
  let e := (LinearEquiv.ofInvolutive l i).toContinuousLinearEquiv
  obtain ⟨C,hC,b⟩ := e.toContinuousLinearMap.bound
  --> C : ℝ;  hC : 0 < C;  b : ∀ (x : X), ‖↑e x‖ ≤ C * ‖x‖
  have j : ∀ x,e (e x)=x := i
  have k := h _ (hf.cmp e.continuous.measurable C 0 hC fun y => by simpa [j] using b (e y))
  --> k : Integrable (fun x => w x * f (e x)) volume
  have k2 : Integrable (fun x => w x*f (e x)) (volume.map e) := by
    rw [Measure.isAddLeftInvariant_eq_smul (volume.map e) volume]; /-> ⊢ Integrable (fun x => w x * f (e x)) ((Measure.map (⇑e) volume).addHaarScalarFactor volume • volume) -/ exact k.smul_measure_nnreal
  have := k2.comp_measurable e.continuous.measurable
  --> this : Integrable ((fun x => w x * f (e x)) ∘ ⇑e) volume
  simp only [Function.comp_def,j] at this; /-> this : Integrable (fun x => w (e x) * f x) volume -/ exact this
lemma ae_ker {Y : Type} [AddCommGroup Y] [Module ℝ Y] (l : X →ₗ[ℝ] Y) (x) (h : l x≠0) : ∀ᵐ y,l y≠0 := by
  rw [ae_iff]; simp only [not_not]
  --> ⊢ volume {a | l a = 0} = 0
  exact Measure.addHaar_submodule volume (LinearMap.ker l) fun e => h (LinearMap.mem_ker.1 (e ▸ trivial))
end
instance haarP : (volume : Measure (Space×Space)).IsAddHaarMeasure := Measure.prod.instIsAddHaarMeasure _ _
@[fun_prop] lemma tm_co (k : Fin 3) : Tm fun x : Space => x k := Tm.clm (EuclideanSpace.proj k)
lemma w0 : Wt fun x : Space => ‖x‖⁻¹ := by
  rintro f ⟨m,e,he,C,h⟩
  --> f : Space → ℝ;  m : Measurable f;  e : ℝ;  he : e > 0;  C : ℝ
  --> h : ∀ (x : Space), |f x| ≤ C * rexp (-e * ‖x‖)
  --> ⊢ Integrable (fun x => (fun x => ‖x‖⁻¹) x * f x) volume
  have : Integrable fun x : Space => ‖x‖⁻¹*exp (-e*‖x‖) := by
    rw [integrable_fun_norm_addHaar volume (f:=fun r => r⁻¹*exp (-e*r))]
    --> ⊢ IntegrableOn (fun y => y ^ (Module.finrank ℝ Space - 1) • (y⁻¹ * rexp (-e * y))) (Set.Ioi 0) volume
    refine (integrableOn_rpow_mul_exp_neg_mul_rpow (s:=1) (p:=1) (by norm_num) (by norm_num) he).congr_fun (fun x hx => ?_) measurableSet_Ioi
    --> x : ℝ;  hx : x ∈ Set.Ioi 0
    --> ⊢ (fun x => x ^ 1 * rexp (-e * x ^ 1)) x = x ^ (Module.finrank ℝ Space - 1) • (x⁻¹ * rexp (-e * x))
    simp; /-> ⊢ x * rexp (-(e * x)) = x ^ 2 * (x⁻¹ * rexp (-(e * x))) -/ field_simp
  refine (this.const_mul C).mono' (Measurable.aestronglyMeasurable (by fun_prop)) (.of_forall fun x => ?_)
  --> x : Space  ⊢ ‖(fun x => ‖x‖⁻¹) x * f x‖ ≤ C * (‖x‖⁻¹ * rexp (-e * ‖x‖))
  simp only [norm_mul,norm_inv,norm_norm]; rw [mul_left_comm]; gcongr; /-> ⊢ ‖f x‖ ≤ C * rexp (-e * ‖x‖) -/ exact h x
lemma wC (c : Space) : Wt fun x : Space => ‖x-c‖⁻¹ := fun f h => by simpa using (w0 _ (h.shift c)).comp_sub_right c
lemma wN {n} (i : Fin n) (c : Space) : Wt fun x : Fin n → Space => ‖x i-c‖⁻¹ := by
  rintro f ⟨m,e,he,C,h⟩
  --> f : (Fin n → Space) → ℝ;  m : Measurable f;  e : ℝ;  he : e > 0;  C : ℝ
  --> h : ∀ (x : Fin n → Space), |f x| ≤ C * rexp (-e * ‖x‖)
  --> ⊢ Integrable (fun x => (fun x => ‖x i - c‖⁻¹) x * f x) volume
  have n0 : (0:ℝ)<n := by exact_mod_cast i.pos
  have d := dec_exp (X:=Space) (div_pos he n0)
  --> d : Dec fun x => rexp (-(e / ↑n) * ‖x‖)
  have := Integrable.fintype_prod (μ:=fun _ => volume) (f:=fun j (y : Space) => (if j=i then ‖y-c‖⁻¹ else 1)*exp (-(e/n)*‖y‖)) fun j => by
    --> j : Fin n  ⊢ Integrable (fun y => (if j = i then ‖y - c‖⁻¹ else 1) * rexp (-(e / ↑n) * ‖y‖)) volume
    split_ifs; /-> h✝ : j = i  ⊢ Integrable (fun y => ‖y - c‖⁻¹ * rexp (-(e / ↑n) * ‖y‖)) volume -/ exacts [wC c _ d,w1 _ d]
  --> this : Integrable (fun x => ∏ i_1, (if i_1 = i then ‖x i_1 - c‖⁻¹ else 1) * rexp (-(e / ↑n) * ‖x i_1‖)) (Measure.pi fun x => volume)
  refine (this.const_mul C).mono' (Measurable.aestronglyMeasurable (by fun_prop)) (.of_forall fun x => ?_)
  --> x : Fin n → Space
  --> ⊢ ‖(fun x => ‖x i - c‖⁻¹) x * f x‖ ≤ C * ∏ i_1, (if i_1 = i then ‖x i_1 - c‖⁻¹ else 1) * rexp (-(e / ↑n) * ‖x i_1‖)
  simp only [norm_mul,norm_inv,norm_norm,prod_mul_distrib,prod_ite_eq',mem_univ,if_true,← exp_sum]; rw [mul_left_comm]; gcongr
  --> ⊢ ‖f x‖ ≤ C * rexp (∑ x_1, -(e / ↑n) * ‖x x_1‖)
  refine (h x).trans (mul_le_mul_of_nonneg_left (exp_le_exp.2 ?_) (cpos (h x)))
  --> ⊢ -e * ‖x‖ ≤ ∑ x_1, -(e / ↑n) * ‖x x_1‖
  refine le_trans (le_of_eq ?_) (sum_le_sum fun j _ => mul_le_mul_of_nonpos_left (norm_le_pi_norm x j) (neg_nonpos.2 (div_pos he n0).le))
  --> ⊢ -e * ‖x‖ = ∑ i, -(e / ↑n) * ‖x‖
  simp; /-> ⊢ e * ‖x‖ = ↑n * (e / ↑n * ‖x‖) -/ field_simp
lemma wE {n} (i j : Fin n) (h : i≠j) : Wt fun x : Fin n → Space => ‖x i-x j‖⁻¹ := by
  obtain ⟨l,hl⟩ : ∃ l : (Fin n → Space) →ₗ[ℝ] (Fin n → Space),∀ x k,l x k=if k=j then x i-x j else x k :=
    ⟨⟨⟨fun x k => if k=j then x i-x j else x k,fun x y => by funext k; by_cases e : k=j <;> simp [e]; abel⟩,fun c x => by funext k; simp [smul_sub]⟩,fun _ _ => rfl⟩
  have := Wt.invol (X:=Fin n → Space) (wN j 0) l fun x => by funext k; /-> x : Fin n → Space;  k : Fin n  ⊢ l (l x) k = x k -/ by_cases e : k=j <;> simp [hl,e,h]
  --> this : Wt fun x => ‖l x j - 0‖⁻¹
  simpa only [hl,if_true,sub_zero] using this
lemma wP : Wt fun x : Space×Space => ‖x.1-x.2‖⁻¹ := fun f h => by
  --> ⊢ Integrable (fun x => (fun x => ‖x.1 - x.2‖⁻¹) x * f x) volume
  rw [← (volume_preserving_finTwoArrow Space).integrable_comp_emb (MeasurableEquiv.measurableEmbedding _)]
  --> ⊢ Integrable ((fun x => (fun x => ‖x.1 - x.2‖⁻¹) x * f x) ∘ ⇑MeasurableEquiv.finTwoArrow) volume
  suffices d : Dec fun x : Fin 2 → Space => f (x 0,x 1) by
    --> d : Dec fun x => f (x 0, x 1)
    simpa [Function.comp_def] using wE (0:Fin 2) 1 (by decide) _ d
  refine h.cmp (u:=fun x : Fin 2 → Space => (x 0,x 1)) (by fun_prop) 1 0 one_pos fun y => ?_
  --> y : Fin 2 → Space  ⊢ ‖y‖ ≤ 1 * (‖(y 0, y 1)‖ + 0)
  rw [pi_norm_le_iff_of_nonneg (by positivity)]; /-> ⊢ ∀ (i : Fin 2), ‖y i‖ ≤ 1 * (‖(y 0, y 1)‖ + 0) -/ simp [Fin.forall_fin_two]
lemma wR : Wt fun x : Space×Space => ‖x.1-x.2‖ := (Tm.lin (by fun_prop) 2 0 (by norm_num) le_rfl fun x : Space×Space => by
  --> ⊢ |‖x.1 - x.2‖| ≤ 2 * ‖x‖ + 0
  rw [abs_norm]; linarith [norm_sub_le x.1 x.2,norm_fst_le x,norm_snd_le x]).wt
section
variable {Y : Type} [MeasureSpace Y] [SigmaFinite (volume : Measure Y)]
lemma slice {n} (i : Fin (n+1)) {F : (Fin (n+1) → Y) → ℝ} (h : Integrable F) :
    HI (fun z : Fin n → Y => ∫ y,F (i.insertNth y z)) (∫ x,F x) ∧ ∀ᵐ z : Fin n → Y,Integrable fun y => F (i.insertNth y z) := by
  have m := (volume_preserving_piFinSuccAbove (fun _ => Y) i).symm
  --> m : MeasurePreserving (⇑(MeasurableEquiv.piFinSuccAbove (fun x => Y) i).symm) volume volume
  have k := m.integrable_comp_of_integrable h
  --> k : Integrable (F ∘ ⇑(MeasurableEquiv.piFinSuccAbove (fun x => Y) i).symm) volume
  exact ⟨⟨k.integral_prod_right,(integral_prod_symm _ k).symm.trans (m.integral_comp' F)⟩,k.prod_left_ae⟩
end
def ek (k : Fin 3) : Space := EuclideanSpace.single k 1
def LD (k : Fin 3) (f : Space → ℝ) (d : ℝ) (x : Space) := HasDerivAt (fun t : ℝ => f (x+t•ek k)) d 0
lemma LD.mul {k f g a b x} (h : LD k f a x) (l : LD k g b x) : LD k (fun x => f x*g x) (a*g x+f x*b) x := by
  simpa [LD] using HasDerivAt.fun_mul h l
lemma LD.add {k f g a b x} (h : LD k f a x) (l : LD k g b x) : LD k (fun x => f x+g x) (a+b) x := HasDerivAt.fun_add h l
lemma LD.cg {k f a b x} (h : LD k f a x) (e : a=b) : LD k f b x := e ▸ h
lemma ibp0 {k} {f g : Space → ℝ} (hf : Integrable f) (hg : Integrable g) (h : ∀ x≠0,LD k f (g x) x) : ∫ x,g x=0 := …  -- left out, as it's proved elsewhere
lemma ibp {k a b} {f g f' g' : Space → ℝ} (hf : Dec f) (hg : Dec g) (h : ∀ x≠0,LD k f (f' x) x) (l : ∀ x≠0,LD k g (g' x) x)
    (A : HI (fun x => f' x*g x) a) (B : HI (fun x => f x*g' x) b) : a+b=0 :=
  (A.add B).2.symm.trans (ibp0 (hf.mul hg).int (A.add B).1 fun x hx => (h x hx).mul (l x hx))
end

noncomputable section
open MeasureTheory Finset Real
set_option maxHeartbeats 200000
open scoped InnerProductSpace
lemma mom_four {w s : Space → ℝ} (mw : Measurable w) (ms : Measurable s) {d : ℝ} (hd : 0<d)
    (hi : ∀ k : ℕ,Integrable fun x => w x*s x^k*exp (d*|s x|)) (h0 : ∀ k : ℕ,∫ x,w x*s x^k=0) :
    ∫ x,(w x : ℂ)*Complex.exp (s x*Complex.I)=0 := by
  obtain ⟨N,hN⟩ := exists_nat_one_div_lt hd
  --> N : ℕ;  hN : 1 / (↑N + 1) < d
  have p : (0:ℝ)<1/(N+1) := by positivity
  have q : ((N+1:ℕ):ℝ)*(1/(N+1))=1 := by push_cast; /-> ⊢ (↑N + 1) * (1 / (↑N + 1)) = 1 -/ field_simp
  generalize (1:ℝ)/(N+1)=e at *
  --> e : ℝ;  hN : e < d;  p : 0 < e;  q : ↑(N + 1) * e = 1
  have H (n : ℕ) : ∀ k : ℕ,∫ x,((w x*s x^k:ℝ):ℂ)*Complex.exp ((n*e*s x:ℝ)*Complex.I)=0 := by
    induction n with
    --> ⊢ ∀ (k : ℕ), ∫ (x : Space), ↑(w x * s x ^ k) * Complex.exp (↑(↑0 * e * s x) * Complex.I) = 0
    | zero => intro k; simp only [Nat.cast_zero,zero_mul,Complex.ofReal_zero,Complex.exp_zero,mul_one]; rw [integral_complex_ofReal,h0]; /-> k : ℕ  ⊢ ↑0 = 0 -/ rfl
    | succ n ih =>
      --> ih : ∀ (k : ℕ), ∫ (x : Space), ↑(w x * s x ^ k) * Complex.exp (↑(↑n * e * s x) * Complex.I) = 0
      --> ⊢ ∀ (k : ℕ), ∫ (x : Space), ↑(w x * s x ^ k) * Complex.exp (↑(↑(n + 1) * e * s x) * Complex.I) = 0
      intro k
      --> k : ℕ
      have S (x) := (NormedSpace.expSeries_div_hasSum_exp (d*|s x|)).mul_left |w x*s x^k|
      --> S : ∀ (x : Space), HasSum (fun i => |w x * s x ^ k| * ((d * |s x|) ^ i / ↑i.factorial)) (|w x * s x ^ k| * NormedSpace.exp (d * |s x|))
      rw [← Real.exp_eq_exp_ℝ] at S
      --> S : ∀ (x : Space), HasSum … (|w x * s x ^ k| * rexp (d * |s x|))
      refine (hasSum_integral_of_dominated_convergence (F:=fun (j:ℕ) x => (e*Complex.I)^j/j.factorial*(((w x*s x^(k+j):ℝ):ℂ)*Complex.exp ((n*e*s x:ℝ)*Complex.I)))
        (fun j x => |w x*s x^k| *((d*|s x|)^j/j.factorial)) (fun j => Measurable.aestronglyMeasurable (by fun_prop)) (fun j => .of_forall fun x => ?_) (.of_forall fun x => (S x).summable) ?_ (.of_forall fun x => ?_)).unique ?_
      --> j : ℕ;  x : Space
      --> ⊢ ‖(↑e * Complex.I) ^ j / ↑j.factorial * (↑(w x * s x ^ (k + j)) * Complex.exp (↑(↑n * e * s x) * Complex.I))‖ ≤ |w x * s x ^ k| * ((d * |s x|) ^ j / ↑j.factorial)
      · simp only [norm_mul,Complex.norm_exp_ofReal_mul_I]
        --> ⊢ ‖(↑e * Complex.I) ^ j / ↑j.factorial‖ * (‖↑(w x * s x ^ (k + j))‖ * 1) ≤ …
        trans |w x*s x^k| *((e*|s x|)^j/j.factorial)
        --> ⊢ … ≤ |w x * s x ^ k| * ((e * |s x|) ^ j / ↑j.factorial)
        · apply le_of_eq; simp [abs_of_pos p]; /-> ⊢ e ^ j / ↑j.factorial * (|w x| * |s x| ^ (k + j)) = |w x| * |s x| ^ k * ((e * |s x|) ^ j / ↑j.factorial) -/ ring
        --> ⊢ |w x * s x ^ k| * ((e * |s x|) ^ j / ↑j.factorial) ≤ |w x * s x ^ k| * ((d * |s x|) ^ j / ↑j.factorial)
        · gcongr
      --> ⊢ Integrable (fun a => ∑' (n : ℕ), |w a * s a ^ k| * ((d * |s a|) ^ n / ↑n.factorial)) volume
      · simp only [(S _).tsum_eq]; /-> ⊢ Integrable (fun a => |w a * s a ^ k| * rexp (d * |s a|)) volume -/ simpa using (hi k).abs
      --> x : Space
      --> ⊢ HasSum (fun n_1 => (↑e * Complex.I) ^ n_1 / ↑n_1.factorial * (↑(w x * s x ^ (k + n_1)) * Complex.exp (↑(↑n * e * s x) * Complex.I))) (↑(w x * s x ^ k) * …)
      · have := (NormedSpace.expSeries_div_hasSum_exp (e*Complex.I*s x)).mul_left (((w x*s x^k:ℝ):ℂ)*Complex.exp ((n*e*s x:ℝ)*Complex.I))
        --> this : HasSum (fun i => ↑(w x * s x ^ k) * Complex.exp (↑(↑n * e * s x) * Complex.I) * ((↑e * Complex.I * ↑(s x)) ^ i / ↑i.factorial)) (↑(w x * s x ^ k) * Complex.exp (↑(↑n * e * s x) * Complex.I) * NormedSpace.exp (↑e * Complex.I * ↑(s x)))
        rw [← Complex.exp_eq_exp_ℂ,mul_assoc _ (Complex.exp _),← Complex.exp_add] at this
        --> this : HasSum … (↑(w x * s x ^ k) * Complex.exp (↑(↑n * e * s x) * Complex.I + ↑e * Complex.I * ↑(s x)))
        convert! this using 1
        --> ⊢ … = fun i => ↑(w x * s x ^ k) * Complex.exp (↑(↑n * e * s x) * Complex.I) * ((↑e * Complex.I * ↑(s x)) ^ i / ↑i.factorial)
        · ext j; push_cast; /-> j : ℕ  ⊢ (↑e * Complex.I) ^ j / ↑j.factorial * (↑(w x) * ↑(s x) ^ (k + j) * Complex.exp (↑n * ↑e * ↑(s x) * Complex.I)) = ↑(w x) * ↑(s x) ^ k * Complex.exp (↑n * ↑e * ↑(s x) * Complex.I) * ((↑e * Complex.I * ↑(s x)) ^ j / ↑j.factorial) -/ ring
        --> ⊢ ↑(w x * s x ^ k) * … = ↑(w x * s x ^ k) * Complex.exp (↑(↑n * e * s x) * Complex.I + ↑e * Complex.I * ↑(s x))
        · congr 2; push_cast; /-> ⊢ (↑n + 1) * ↑e * ↑(s x) * Complex.I = ↑n * ↑e * ↑(s x) * Complex.I + ↑e * Complex.I * ↑(s x) -/ ring
      --> ⊢ HasSum (fun n_1 => ∫ (a : Space), (↑e * Complex.I) ^ n_1 / ↑n_1.factorial * (↑(w a * s a ^ (k + n_1)) * Complex.exp (↑(↑n * e * s a) * Complex.I))) 0
      · simp only [integral_const_mul,ih,mul_zero]; /-> ⊢ HasSum (fun n => 0) 0 -/ exact hasSum_zero
  have := H (N+1) 0
  --> this : ∫ (x : Space), ↑(w x * s x ^ 0) * Complex.exp (↑(↑(N + 1) * e * s x) * Complex.I) = 0
  rw [q] at this; /-> this : ∫ (x : Space), ↑(w x * s x ^ 0) * Complex.exp (↑(1 * s x) * Complex.I) = 0 -/ simpa using this
lemma four_zero {w : Space → ℝ} (m : Measurable w) (i : Integrable w) (h : ∀ t : Space, ∫ x,(w x : ℂ)*Complex.exp ((⟪x,t⟫_ℝ  : ℝ)*Complex.I)=0) : ∀ᵐ x,w x=0 := by
  have j : Integrable fun x => -w x := i.neg
  have := isFiniteMeasure_withDensity_ofReal i.2
  --> this : IsFiniteMeasure (volume.withDensity fun x => ENNReal.ofReal (w x))
  have := isFiniteMeasure_withDensity_ofReal j.2
  --> this : IsFiniteMeasure (volume.withDensity fun x => ENNReal.ofReal (-w x))
  have e : volume.withDensity (fun x => .ofReal (w x))=volume.withDensity (fun x => .ofReal (-w x)) := by
    apply Measure.ext_of_charFun; ext t
    --> t : Space  ⊢ charFun … t = charFun (volume.withDensity fun x => ENNReal.ofReal (-w x)) t
    have I {u : Space → ℝ} (i : Integrable u) : Integrable fun x => (ENNReal.ofReal (u x)).toReal•Complex.exp ((⟪x,t⟫_ℝ  : ℝ)*Complex.I) :=
      by exact Integrable.smul_bdd (μ:=volume) (φ:=fun x => max (u x) 0) i.pos_part (f:=fun x => Complex.exp (⟪x,t⟫_ℝ *Complex.I)) 1 (Continuous.aestronglyMeasurable (by fun_prop)) (.of_forall fun x => (Complex.norm_exp_ofReal_mul_I _).le)
    rw [charFun_apply,charFun_apply,integral_withDensity_eq_integral_toReal_smul (by fun_prop) (by simp),integral_withDensity_eq_integral_toReal_smul (by fun_prop) (by simp),← sub_eq_zero,← integral_sub (I i) (I j),← h t]
    --> ⊢ ∫ (a : Space), (ENNReal.ofReal (w a)).toReal • Complex.exp (↑⟪a, t⟫_ℝ * Complex.I) - (ENNReal.ofReal (-w a)).toReal • Complex.exp (↑⟪a, t⟫_ℝ * Complex.I) = ∫ (x : Space), ↑(w x) * Complex.exp (↑⟪x, t⟫_ℝ * Complex.I)
    simp only [← sub_smul,ENNReal.toReal_ofReal',max_zero_sub_max_neg_zero_eq_self]; /-> ⊢ ∫ (a : Space), w a • Complex.exp (↑⟪a, t⟫_ℝ * Complex.I) = … -/ rfl
  filter_upwards [(withDensity_eq_iff_of_sigmaFinite (by fun_prop) (by fun_prop)).1 e] with x hx
  --> x : Space;  hx : ENNReal.ofReal (w x) = ENNReal.ofReal (-w x)
  have := congrArg ENNReal.toReal hx
  --> this : (ENNReal.ofReal (w x)).toReal = (ENNReal.ofReal (-w x)).toReal
  simp only [ENNReal.toReal_ofReal'] at this
  --> this : max (w x) 0 = max (-w x) 0
  linarith [max_zero_sub_max_neg_zero_eq_self (w x)]
abbrev Pol := MvPolynomial (Fin 3) ℝ
def pv (p : Pol) (x : Space) : ℝ := MvPolynomial.eval (fun k => x k) p
lemma tm_pv (p) : Tm (pv p) := by
  unfold pv
  --> ⊢ Tm fun x => (MvPolynomial.eval fun k => x.ofLp k) p
  induction p using MvPolynomial.induction_on with
  --> a : ℝ  ⊢ Tm fun x => (MvPolynomial.eval fun k => x.ofLp k) (MvPolynomial.C a)
  | C a => simpa using Tm.const a
  --> p q : MvPolynomial (Fin 3) ℝ;  a : Tm fun x => (MvPolynomial.eval fun k => x.ofLp k) p
  --> b : Tm fun x => (MvPolynomial.eval fun k => x.ofLp k) q
  --> ⊢ Tm fun x => (MvPolynomial.eval fun k => x.ofLp k) (p + q)
  | add p q a b => simpa using a.add b
  --> p : MvPolynomial (Fin 3) ℝ;  k : Fin 3;  a : Tm fun x => (MvPolynomial.eval fun k => x.ofLp k) p
  --> ⊢ Tm fun x => (MvPolynomial.eval fun k => x.ofLp k) (p * MvPolynomial.X k)
  | mul_X p k a => simpa using a.mul (tm_co k)
lemma ml2 (f : DS Space) : MemLp (fun x => √(‖x‖⁻¹)*f.1 x) 2 := by
  rw [memLp_two_iff_integrable_sq (Measurable.aestronglyMeasurable (by have := (dec f).1; /-> this : Measurable ↑f  ⊢ Measurable fun x => √‖x‖⁻¹ * ↑f x -/ exact Measurable.mul (by fun_prop) this))]
  --> ⊢ Integrable (fun x => (√‖x‖⁻¹ * ↑f x) ^ 2) volume
  simpa [mul_pow] using w0 _ (dec f).sq
def TL : DS Space →ₗ[ℝ] Lp ℝ 2 (volume : Measure Space) where
  toFun f := (ml2 f).toLp _
  map_add' f g := by rw [← MemLp.toLp_add]; /-> ⊢ MemLp.toLp (fun x => √‖x‖⁻¹ * ↑(f + g) x) ⋯ = MemLp.toLp ((fun x => √‖x‖⁻¹ * ↑f x) + fun x => √‖x‖⁻¹ * ↑g x) ⋯ -/ exact MemLp.toLp_congr _ _ (.of_forall fun x => mul_add _ _ _)
  map_smul' c f := by rw [← MemLp.toLp_const_smul]; /-> ⊢ MemLp.toLp (fun x => √‖x‖⁻¹ * ↑(c • f) x) ⋯ = MemLp.toLp ((RingHom.id ℝ) c • fun x => √‖x‖⁻¹ * ↑f x) ⋯ -/ exact MemLp.toLp_congr _ _ (.of_forall fun x => mul_left_comm _ _ _)
lemma TL_in (f g) : ⟪TL f,TL g⟫_ℝ =BF w0 f g := by
  refine integral_congr_ae ?_
  --> ⊢ (fun a => ⟪↑↑(TL f) a, ↑↑(TL g) a⟫_ℝ) =ᵐ[volume] fun x => (fun x => ‖x‖⁻¹) x * (↑f x * ↑g x)
  filter_upwards [(ml2 f).coeFn_toLp,(ml2 g).coeFn_toLp] with x (a : TL f x=_) (b : TL g x=_)
  --> x : Space;  a : ↑↑(TL f) x = √‖x‖⁻¹ * ↑f x;  b : ↑↑(TL g) x = √‖x‖⁻¹ * ↑g x
  --> ⊢ ⟪↑↑(TL f) x, ↑↑(TL g) x⟫_ℝ = ‖x‖⁻¹ * (↑f x * ↑g x)
  change TL g x*TL f x=_
  --> ⊢ ↑↑(TL g) x * ↑↑(TL f) x = ‖x‖⁻¹ * (↑f x * ↑g x)
  rw [a,b]; /-> ⊢ √‖x‖⁻¹ * ↑g x * (√‖x‖⁻¹ * ↑f x) = ‖x‖⁻¹ * (↑f x * ↑g x) -/ linear_combination f.1 x*g.1 x*sq_sqrt (inv_nonneg.2 (norm_nonneg x))
def pex {κ : ℝ} (h : 0<κ) (p : Pol) : DS Space := ⟨_,(dec_exp h).mt (tm_pv p)⟩
lemma complete {κ : ℝ} (hk : 0<κ) (u) (h : ∀ p,⟪TL (pex hk p),u⟫_ℝ =0) : u=0 := by
  have mu := (Lp.stronglyMeasurable u).measurable
  --> mu : Measurable ↑↑u
  let w := fun x : Space => u x*(√(‖x‖⁻¹)*exp (-κ*‖x‖))
  have mw : Measurable w := mu.mul (by fun_prop)
  have I {f} (d : Dec f) : Integrable fun x => u x*(√(‖x‖⁻¹)*f x) := (Lp.memLp u).integrable_mul (ml2 ⟨f,d⟩)
  have : ∀ᵐ x,w x=0 := four_zero mw (I (dec_exp hk)) fun t => by
    --> t : Space  ⊢ ∫ (x : Space), ↑(w x) * Complex.exp (↑⟪x, t⟫_ℝ * Complex.I) = 0
    let p : Pol := ∑ k,.C (t k)*.X k
    have e (x) (k:ℕ) : ⟪x,t⟫_ℝ ^k=pv (p^k) x := by simp [pv,p,PiLp.inner_apply]
    obtain ⟨d,hd,l⟩ := exists_pos_mul_lt hk ‖t‖
    --> d : ℝ;  hd : 0 < d;  l : ‖t‖ * d < κ
    refine mom_four (s:=fun x => ⟪x,t⟫_ℝ ) mw (by fun_prop) hd (fun k => ?_) fun k => ?_
    --> k : ℕ  ⊢ Integrable (fun x => w x * ⟪x, t⟫_ℝ ^ k * rexp (d * |⟪x, t⟫_ℝ|)) volume
    · have D : Dec fun x : Space => exp (-κ*‖x‖+d*|⟪x,t⟫_ℝ|) := ⟨by fun_prop,_,sub_pos.2 l,1,fun x => by
        --> x : Space  ⊢ |(fun x => rexp (-κ * ‖x‖ + d * |⟪x, t⟫_ℝ|)) x| ≤ 1 * rexp (-(κ - ‖t‖ * d) * ‖x‖)
        rw [abs_exp,one_mul,exp_le_exp]; /-> ⊢ -κ * ‖x‖ + d * |⟪x, t⟫_ℝ| ≤ -(κ - ‖t‖ * d) * ‖x‖ -/ linear_combination d*abs_real_inner_le_norm x t⟩
      refine (I (D.mt (tm_pv (p^k)))).congr (.of_forall fun x => ?_)
      --> x : Space  ⊢ (fun x => ↑↑u x * (√‖x‖⁻¹ * (rexp (-κ * ‖x‖ + d * |⟪x, t⟫_ℝ|) * pv (p ^ k) x))) x = … x
      simp only [e,w,exp_add]; /-> ⊢ ↑↑u x * (√‖x‖⁻¹ * (rexp (-κ * ‖x‖) * rexp (d * |⟪x, t⟫_ℝ|) * pv (p ^ k) x)) = ↑↑u x * (√‖x‖⁻¹ * rexp (-κ * ‖x‖)) * pv (p ^ k) x * rexp (d * |⟪x, t⟫_ℝ|) -/ ring
    --> k : ℕ  ⊢ ∫ (x : Space), w x * ⟪x, t⟫_ℝ ^ k = 0
    · refine Eq.trans (integral_congr_ae ?_) (h (p^k))
      --> ⊢ (fun x => w x * ⟪x, t⟫_ℝ ^ k) =ᵐ[volume] fun a => ⟪↑↑(TL (pex hk (p ^ k))) a, ↑↑u a⟫_ℝ
      filter_upwards [(ml2 (pex hk (p^k))).coeFn_toLp] with x (a : TL _ x=_)
      --> x : Space;  a : ↑↑(TL (pex hk (p ^ k))) x = √‖x‖⁻¹ * ↑(pex hk (p ^ k)) x
      --> ⊢ w x * ⟪x, t⟫_ℝ ^ k = ⟪↑↑(TL (pex hk (p ^ k))) x, ↑↑u x⟫_ℝ
      change _=u x*TL _ x
      --> ⊢ w x * ⟪x, t⟫_ℝ ^ k = ↑↑u x * ↑↑(TL (pex hk (p ^ k))) x
      rw [a]; simp only [e,w,pex]; /-> ⊢ ↑↑u x * (√‖x‖⁻¹ * rexp (-κ * ‖x‖)) * pv (p ^ k) x = ↑↑u x * (√‖x‖⁻¹ * (rexp (-κ * ‖x‖) * pv (p ^ k) x)) -/ ring
  rw [Lp.eq_zero_iff_ae_eq_zero]
  --> ⊢ ↑↑u =ᵐ[volume] 0
  filter_upwards [this,volume.ae_ne 0] with x a b
  --> x : Space;  a : w x = 0;  b : x ≠ 0  ⊢ ↑↑u x = 0 x
  simpa [w,b] using a
lemma ladder {V H : Type} [AddCommGroup V] [Module ℝ V] [NormedAddCommGroup H] [InnerProductSpace ℝ H] [CompleteSpace H]
    (T : V →ₗ[ℝ] H) (a : V →ₗ[ℝ] V →ₗ[ℝ] ℝ) (sy : ∀ f g,a f g=a g f) (po : ∀ f,0≤a f f)
    (P : ℕ → Submodule ℝ V) (fd : ∀ d,FiniteDimensional ℝ (P d)) (mo : Monotone P) {κ : ℝ} (hk : 0<κ)
    (ei : ∀ d,∀ f∈P (d+1),∃ g∈P d,∀ u,a f u=κ*(d+1)*⟪T f,T u⟫_ℝ +⟪T g,T u⟫_ℝ )
    (de : ∀ u,(∀ d,∀ f∈P d,⟪T f,u⟫_ℝ =0) → u=0) (d u) (hu : ∀ f∈P d,⟪T f,T u⟫_ℝ =0) : κ*(d+1)*‖T u‖^2≤a u u := by
  have K (n : ℕ) : ∀ d u,(∀ f∈P d,⟪T f,T u⟫_ℝ =0) → ∀ g∈P (d+n),κ*(d+1)*(‖T u‖^2-‖T u-T g‖^2)≤a u u := by
    induction n with
    | zero =>
      --> ⊢ ∀ (d : ℕ) (u : V), (∀ f ∈ P d, ⟪T f, T u⟫_ℝ = 0) → ∀ g ∈ P (d + 0), …
      intro d u h g hg
      --> hu : ∀ f ∈ P d✝, ⟪T f, T u✝⟫_ℝ = 0;  h : ∀ f ∈ P d, ⟪T f, T u⟫_ℝ = 0;  g : V;  hg : g ∈ P (d + 0)
      refine le_trans (mul_nonpos_of_nonneg_of_nonpos (by positivity) ?_) (po u)
      --> ⊢ ‖T u‖ ^ 2 - ‖T u - T g‖ ^ 2 ≤ 0
      rw [norm_sub_sq_real,real_inner_comm,h g hg]; /-> ⊢ ‖T u‖ ^ 2 - (‖T u‖ ^ 2 - 2 * 0 + ‖T g‖ ^ 2) ≤ 0 -/ simp
    | succ n ih =>
      --> ih : ∀ (d : ℕ) (u : V), (∀ f ∈ P d, ⟪T f, T u⟫_ℝ = 0) → ∀ g ∈ P (d + n), κ * (↑d + 1) * (‖T u‖ ^ 2 - ‖T u - T g‖ ^ 2) ≤ (a u) u
      --> ⊢ ∀ (d : ℕ) (u : V), (∀ f ∈ P d, ⟪T f, T u⟫_ℝ = 0) → ∀ g ∈ P (d + (n + 1)), …
      intro d u h g hg
      --> hu : ∀ f ∈ P d✝, ⟪T f, T u✝⟫_ℝ = 0;  h : ∀ f ∈ P d, ⟪T f, T u⟫_ℝ = 0;  g : V
      --> hg : g ∈ P (d + (n + 1))
      obtain ⟨_,⟨f,hf,rfl⟩,o⟩ := Submodule.HasOrthogonalProjection.exists_orthogonal (K:=(P (d+1)).map T) (T u)
      --> f : V;  hf : f ∈ ↑(P (d + 1));  o : T u - T f ∈ (Submodule.map T (P (d + 1)))ᗮ
      obtain ⟨v,rfl⟩ : ∃ v,u=f+v := ⟨u-f,by abel⟩
      --> ⊢ κ * (↑d + 1) * (‖T (f + v)‖ ^ 2 - ‖T (f + v) - T g‖ ^ 2) ≤ (a (f + v)) (f + v)
      have O : ∀ g∈P (d+1),⟪T g,T v⟫_ℝ =0 := fun g hg => by simpa using o _ ⟨g,hg,rfl⟩
      have I := ih (d+1) v O (g-f) (sub_mem (mo (by omega) hg) (mo (by omega) hf))
      --> I : κ * (↑(d + 1) + 1) * (‖T v‖ ^ 2 - ‖T v - T (g - f)‖ ^ 2) ≤ (a v) v
      obtain ⟨e,he,E⟩ := ei d f hf
      --> e : V;  he : e ∈ P d;  E : ∀ (u : V), (a f) u = κ * (↑d + 1) * ⟪T f, T u⟫_ℝ + ⟪T e, T u⟫_ℝ
      have e1 := O e (mo (by omega) he)
      --> e1 : ⟪T e, T v⟫_ℝ = 0
      have e2 := h e he
      --> e2 : ⟪T e, T (f + v)⟫_ℝ = 0
      rw [map_add,inner_add_right,e1,add_zero] at e2
      --> e2 : ⟪T e, T f⟫_ℝ = 0
      rw [show T (f+v)-T g=T v-T (g-f) by simp; /-> ⊢ T f + T v - T g = T v - (T g - T f) -/ abel]
      --> ⊢ κ * (↑d + 1) * (‖T (f + v)‖ ^ 2 - ‖T v - T (g - f)‖ ^ 2) ≤ (a (f + v)) (f + v)
      generalize ‖T v-T (g-f)‖^2=z at *
      --> z : ℝ;  I : κ * (↑(d + 1) + 1) * (‖T v‖ ^ 2 - z) ≤ (a v) v
      --> ⊢ κ * (↑d + 1) * (‖T (f + v)‖ ^ 2 - z) ≤ (a (f + v)) (f + v)
      simp only [map_add,LinearMap.add_apply,sy v f,E,e1,e2,norm_add_sq_real,O f hf,real_inner_self_eq_norm_sq]
      --> ⊢ κ * (↑d + 1) * (‖T f‖ ^ 2 + 2 * 0 + ‖T v‖ ^ 2 - z) ≤ κ * (↑d + 1) * ‖T f‖ ^ 2 + 0 + (κ * (↑d + 1) * 0 + 0) + (κ * (↑d + 1) * 0 + 0 + (a v) v)
      push_cast at I
      --> I : κ * (↑d + 1 + 1) * (‖T v‖ ^ 2 - z) ≤ (a v) v
      rcases le_total z (‖T v‖^2) with l|l
      --> l : z ≤ ‖T v‖ ^ 2
      · nlinarith [mul_le_mul_of_nonneg_left l hk.le]
      --> l : ‖T v‖ ^ 2 ≤ z
      · linear_combination (κ*(d+1))*l+po v
  have D : ((⨆ d,P d).map T).topologicalClosure=⊤ := by
    rw [Submodule.topologicalClosure_eq_top_iff,Submodule.eq_bot_iff]
    --> ⊢ ∀ x ∈ (Submodule.map T (⨆ d, P d))ᗮ, x = 0
    exact fun u h => de u fun d f hf => h _ ⟨f,le_iSup P d hf,rfl⟩
  have m : T u∈((⨆ d,P d).map T).topologicalClosure := D ▸ trivial
  have := closure_minimal (t:={y | κ*(d+1)*(‖T u‖^2-‖T u-y‖^2)≤a u u}) (by
    --> ⊢ ↑(Submodule.map T (⨆ d, P d)).toAddSubmonoid ⊆ {y | κ * (↑d + 1) * (‖T u‖ ^ 2 - ‖T u - y‖ ^ 2) ≤ (a u) u}
    rintro _ ⟨g,hg,rfl⟩
    --> g : V;  hg : g ∈ ↑(⨆ d, P d)  ⊢ T g ∈ {y | κ * (↑d + 1) * (‖T u‖ ^ 2 - ‖T u - y‖ ^ 2) ≤ (a u) u}
    obtain ⟨n,hn⟩ := (Submodule.mem_iSup_of_directed P mo.directed_le).1 hg
    --> n : ℕ;  hn : g ∈ P n
    exact K n d u hu g (mo (by omega) hn)) (isClosed_le (by fun_prop) continuous_const) m
  --> this : T u ∈ {y | κ * (↑d + 1) * (‖T u‖ ^ 2 - ‖T u - y‖ ^ 2) ≤ (a u) u}
  simpa using this
end

noncomputable section
open MeasureTheory Finset Real
set_option maxHeartbeats 200000
open MvPolynomial
abbrev Jet := DS Space × (Fin 3 → DS Space)
def Gam (s : Set Space) : Submodule ℝ Jet where
  carrier := {f | ∀ k,∀ x∈s,LD k f.1.1 ((f.2 k).1 x) x}
  zero_mem' _ _ _ := hasDerivAt_const _ _
  add_mem' a b k x h := (a k x h).add (b k x h)
  smul_mem' c _ a k x h := HasDerivAt.const_mul c (a k x h)
def j0 {s} : Gam s →ₗ[ℝ] DS Space := ⟨⟨fun f => f.1.1,fun _ _ => rfl⟩,fun _ _ => rfl⟩
def j1 {s} (k : Fin 3) : Gam s →ₗ[ℝ] DS Space := ⟨⟨fun f => f.1.2 k,fun _ _ => rfl⟩,fun _ _ => rfl⟩
def AF {s} (κ : ℝ) : Gam s →ₗ[ℝ] Gam s →ₗ[ℝ] ℝ := (1/2:ℝ)•∑ k,(BF w1).compl₁₂ (j1 k) (j1 k)+(κ^2/2)•(BF w1).compl₁₂ j0 j0
lemma AF_ap {s} (κ) (f g : Gam s) : AF κ f g=1/2*∑ k,BF w1 (j1 k f) (j1 k g)+κ^2/2*BF w1 (j0 f) (j0 g) := by simp [AF]
abbrev G0 := Gam {x | x≠0}
lemma ld_co (k j x) : LD k (fun x => x j) (if j=k then 1 else 0) x := by
  simpa [LD,ek] using ((hasDerivAt_id' (0:ℝ)).mul_const (if j=k then 1 else 0)).const_add (x j)
lemma ld_pv (k p x) : LD k (pv p) (pv (pderiv k p) x) x := by
  unfold pv
  --> ⊢ LD k (fun x => (eval fun k => x.ofLp k) p) ((eval fun k => x.ofLp k) ((pderiv k) p)) x
  induction p using MvPolynomial.induction_on with
  --> a : ℝ
  --> ⊢ LD k (fun x => (eval fun k => x.ofLp k) (C a)) ((eval fun k => x.ofLp k) ((pderiv k) (C a))) x
  | C a => simpa [LD] using hasDerivAt_const (0:ℝ) a
  --> p q : MvPolynomial (Fin 3) ℝ
  --> a : LD k (fun x => (eval fun k => x.ofLp k) p) ((eval fun k => x.ofLp k) ((pderiv k) p)) x
  --> b : LD k (fun x => (eval fun k => x.ofLp k) q) ((eval fun k => x.ofLp k) ((pderiv k) q)) x
  --> ⊢ LD k (fun x => (eval fun k => x.ofLp k) (p + q)) ((eval fun k => x.ofLp k) ((pderiv k) (p + q))) x
  | add p q a b => simpa using a.add b
  | mul_X p j a =>
    --> p : MvPolynomial (Fin 3) ℝ;  j : Fin 3
    --> a : LD k (fun x => (eval fun k => x.ofLp k) p) ((eval fun k => x.ofLp k) ((pderiv k) p)) x
    --> ⊢ LD k (fun x => (eval fun k => x.ofLp k) (p * X j)) ((eval fun k => x.ofLp k) ((pderiv k) (p * X j))) x
    simp only [map_mul,eval_X]
    --> ⊢ LD k (fun x => (eval fun k => x.ofLp k) p * x.ofLp j) ((eval fun k => x.ofLp k) ((pderiv k) (p * X j))) x
    refine (a.mul (ld_co k j x)).cg ?_
    --> ⊢ ((eval fun k => x.ofLp k) ((pderiv k) p) * x.ofLp j + (eval fun k => x.ofLp k) p * if j = k then 1 else 0) = (eval fun k => x.ofLp k) ((pderiv k) (p * X j))
    by_cases h : j=k <;> simp [h] <;> ring
lemma ld_rad (k) {x : Space} (h : x≠0) {R : ℝ → ℝ} {d} (H : HasDerivAt R d ‖x‖) : LD k (fun x => R ‖x‖) (d*(x k*‖x‖⁻¹)) x := by
  have := ((((hasDerivAt_id' (0:ℝ)).smul_const (ek k)).const_add x).norm_sq).sqrt (by simpa using h)
  --> this : HasDerivAt (fun y => √(‖x + y • ek k‖ ^ 2)) (2 * inner ℝ (x + 0 • ek k) (1 • ek k) / (2 * √(‖x + 0 • ek k‖ ^ 2))) 0
  simp only [sqrt_sq (norm_nonneg _)] at this
  --> this : HasDerivAt (fun y => ‖x + y • ek k‖) (2 * inner ℝ (x + 0 • ek k) (1 • ek k) / (2 * ‖x + 0 • ek k‖)) 0
  refine (H.comp_of_eq 0 this (by simp)).congr_deriv ?_
  --> ⊢ d * (2 * inner ℝ (x + 0 • ek k) (1 • ek k) / (2 * ‖x + 0 • ek k‖)) = d * (x.ofLp k * ‖x‖⁻¹)
  congr 1; simp [ek,EuclideanSpace.inner_single_right]; /-> ⊢ 2 * x.ofLp k / (2 * ‖x‖) = x.ofLp k * ‖x‖⁻¹ -/ ring
def Rd (κ s t : ℝ) (x : Space) := (s+t*‖x‖)*exp (-κ*‖x‖)
lemma ld_Rd (k κ s t) {x : Space} (h : x≠0) : LD k (Rd κ s t) (Rd κ (t-κ*s) (-κ*t) x*(x k*‖x‖⁻¹)) x :=
  (ld_rad k h ((((hasDerivAt_id' _).const_mul t).const_add s).fun_mul ((hasDerivAt_id' _).const_mul (-κ)).exp)).cg (by unfold Rd; /-> ⊢ (t * 1 * rexp (-κ * ‖x‖) + (s + t * ‖x‖) * (rexp (-κ * ‖x‖) * (-κ * 1))) * (x.ofLp k * ‖x‖⁻¹) = (t - κ * s + -κ * t * ‖x‖) * rexp (-κ * ‖x‖) * (x.ofLp k * ‖x‖⁻¹) -/ ring)
lemma tm_r : Tm fun x : Space => ‖x‖ := by simpa using Tm.dist (0:Space)
lemma tm_n (k) : Tm fun x : Space => x k*‖x‖⁻¹ := Tm.bdd (by fun_prop) 1 fun x => by
  --> ⊢ |x.ofLp k * ‖x‖⁻¹| ≤ 1
  rw [abs_mul,abs_inv,abs_norm]; /-> ⊢ |x.ofLp k| * ‖x‖⁻¹ ≤ 1 -/ exact div_le_one_of_le₀ (PiLp.norm_apply_le x k) (norm_nonneg _)
def lapP (p : Pol) : Pol := ∑ k,pderiv k (pderiv k p)
def IX (d : ℕ) := (range 2×ˢrange d×ˢrange d×ˢrange d).filter fun i => i.1+i.2.1+i.2.2.1+i.2.2.2<d
lemma mIX {d i} : i∈IX d ↔ i.1<2 ∧ i.1+i.2.1+i.2.2.1+i.2.2.2<d := by simp [IX]; omega
section
variable {κ : ℝ} (hk : 0<κ)
include hk
lemma dRd (s t) : Dec (Rd κ s t) := ((Tm.const s).add ((Tm.const t).mul tm_r)).dec (dec_exp hk)
lemma gext {s} {f g : Gam s} (a : ∀ x,f.1.1.1 x=g.1.1.1 x) (b : ∀ k x,(f.1.2 k).1 x=(g.1.2 k).1 x) : f=g := by ext; /-> x✝ : Space  ⊢ ↑(↑f).1 x✝ = ↑(↑g).1 x✝ -/ exacts [a _,b _ _]
def sj (s t : ℝ) : Pol →ₗ[ℝ] G0 where
  toFun p := ⟨(⟨_,(dRd hk s t).mt (tm_pv p)⟩,fun k => ⟨_,(((dRd hk (t-κ*s) (-κ*t)).mt (tm_n k)).mt (tm_pv p)).add ((dRd hk s t).mt (tm_pv (pderiv k p)))⟩),fun k x h => (ld_Rd k κ s t h).mul (ld_pv k p x)⟩
  map_add' p q := by apply gext hk <;> intros <;> simp [pv] <;> ring
  map_smul' p q := by apply gext hk <;> intros <;> simp [pv] <;> ring
lemma sj0 (s t p x) : (j0 (sj hk s t p)).1 x=Rd κ s t x*pv p x := rfl
lemma sj_eq (s t) {p : Pol} {j} (hp : p.IsHomogeneous j) (u : G0) : AF κ (sj hk s t p) u=
    (1+j)*(κ*s-t)*BF w0 (j0 (sj hk 1 0 p)) (j0 u)+(2+j)*κ*t*BF w0 (j0 (sj hk 0 1 p)) (j0 u)
    -s/2*BF w0 (j0 (sj hk 0 1 (lapP p))) (j0 u)-t/2*BF w0 (j0 (sj hk 1 0 ((∑ k,X k^2)*lapP p))) (j0 u) := by
  let L (k) (x : Space) := Rd κ (-κ*t-κ*(t-κ*s)) (-κ*(-κ*t)) x*((x k*‖x‖⁻¹)^2*‖x‖*pv p x)+Rd κ (t-κ*s) (-κ*t) x*((1-(x k*‖x‖⁻¹)^2)*pv p x+2*(x k*pv (pderiv k p) x))+Rd κ s t x*(‖x‖*pv (pderiv k (pderiv k p)) x)
  have dL (k) : Dec (L k) := (((dRd hk _ _).mt ((((tm_n k).pow 2).mul tm_r).mul (tm_pv _))).add ((dRd hk _ _).mt ((((Tm.const 1).sub ((tm_n k).pow 2)).mul (tm_pv _)).add ((Tm.const 2).mul ((tm_co k).mul (tm_pv _)))))).add ((dRd hk _ _).mt (tm_r.mul (tm_pv _)))
  have I (k) : HI (fun x => ‖x‖⁻¹*L k x*(j0 u).1 x) (-BF w1 (j1 k (sj hk s t p)) (j1 k u)) := by
    have A := (BF_hi w0 ⟨_,dL k⟩ (j0 u)).cg fun x => (mul_assoc _ _ _).symm
    --> A : HI (fun x => ‖x‖⁻¹ * ↑⟨L k, ⋯⟩ x * ↑(j0 u) x) (((BF w0) ⟨L k, ⋯⟩) (j0 u))
    have := ibp (k:=k) (dec (j1 k (sj hk s t p))) (dec (j0 u)) (fun x h => by
      --> x : Space;  h : x ≠ 0  ⊢ LD k (↑((j1 k) ((sj hk s t) p))) (‖x‖⁻¹ * ↑⟨L k, ⋯⟩ x) x
      have r := norm_ne_zero_iff.2 h
      --> r : ‖x‖ ≠ 0
      refine ((((ld_Rd k κ _ _ h).mul ((ld_co k k x).mul (ld_rad k h (hasDerivAt_inv r)))).mul (ld_pv k p x)).add ((ld_Rd k κ s t h).mul (ld_pv k _ x))).cg ?_
      simp only [L,if_true]; generalize Rd κ (-κ*t-κ*(t-κ*s)) _ x=a; generalize Rd κ (t-κ*s) _ x=b; field_simp; ring) (u.2 k) A ((BF_hi w1 (j1 k (sj hk s t p)) (j1 k u)).cg fun x => one_mul _)
    --> this : ((BF w0) ⟨L k, ⋯⟩) (j0 u) + ((BF ⋯) ((j1 k) ((sj hk s t) p))) ((j1 k) u) = 0
    rwa [eq_neg_of_add_eq_zero_left this] at A
  have A := ((HI.sum univ fun k _ => I k).cm (-(1/2))).add ((BF_hi w1 (j0 (sj hk s t p)) (j0 u)).cm (κ^2/2))
  --> A : HI (fun x => -(1 / 2) * ∑ i, ‖x‖⁻¹ * L i x * ↑(j0 u) x + κ ^ 2 / 2 * (1 * (↑(j0 ((sj hk s t) p)) x * ↑(j0 u) x))) (-(1 / 2) * ∑ i, -((BF ⋯) ((j1 i) ((sj hk s t) p))) ((j1 i) u) + κ ^ 2 / 2 * ((BF ⋯) (j0 ((sj hk s t) p))) (j0 u))
  rw [sum_neg_distrib,neg_mul_neg,← AF_ap] at A
  --> A : HI … (((AF κ) ((sj hk s t) p)) u)
  have b (f c) := (BF_hi w0 f (j0 u)).cm c
  --> b : ∀ (f : ↥(DS Space)) (c : ℝ), HI (fun x => c * (‖x‖⁻¹ * (↑f x * ↑(j0 u) x))) (c * ((BF w0) f) (j0 u))
  refine A.2.symm.trans (Eq.trans (integral_congr_ae ?_) ((((b _ _).add (b _ _)).sub (b _ _)).sub (b _ _)).2)
  --> ⊢ (fun x => -(1 / 2) * ∑ i, ‖x‖⁻¹ * L i x * ↑(j0 u) x + κ ^ 2 / 2 * (1 * (↑(j0 ((sj hk s t) p)) x * ↑(j0 u) x))) =ᵐ[volume] fun x => (1 + ↑j) * (κ * s - t) * (‖x‖⁻¹ * (↑(j0 ((sj hk 1 0) p)) x * ↑(j0 u) x)) + (2 + ↑j) * κ * t * (‖x‖⁻¹ * (↑(j0 ((sj hk 0 1) p)) x * ↑(j0 u) x)) - s / 2 * (‖x‖⁻¹ * (↑(j0 ((sj hk 0 1) (lapP p))) x * ↑(j0 u) x)) - t / 2 * (‖x‖⁻¹ * (↑… x * ↑(j0 u) x))
  filter_upwards [volume.ae_ne 0] with x h
  --> x : Space;  h : x ≠ 0
  --> ⊢ -(1 / 2) * ∑ i, ‖x‖⁻¹ * L i x * ↑(j0 u) x + κ ^ 2 / 2 * (1 * (↑(j0 ((sj hk s t) p)) x * ↑(j0 u) x)) = (1 + ↑j) * (κ * s - t) * (‖x‖⁻¹ * (↑(j0 ((sj hk 1 0) p)) x * ↑(j0 u) x)) + (2 + ↑j) * κ * t * (‖x‖⁻¹ * (↑(j0 ((sj hk 0 1) p)) x * ↑(j0 u) x)) - s / 2 * (‖x‖⁻¹ * (↑(j0 ((sj hk 0 1) (lapP p))) x * ↑(j0 u) x)) - t / 2 * (‖x‖⁻¹ * (↑(j0 ((sj hk 1 0) ((∑ k, X k ^ 2) * lapP p))) x * ↑(j0 u) x))
  have r := norm_ne_zero_iff.2 h
  --> r : ‖x‖ ≠ 0
  have e1 : ∑ k,x k^2=‖x‖^2 := by simp [EuclideanSpace.norm_sq_eq]
  have e2 : ∑ k,x k*pv (pderiv k p) x=j*pv p x := by simpa [pv] using congrArg (pv · x) hp.sum_X_mul_pderiv
  have e3 : ∑ k,pv (pderiv k (pderiv k p)) x=pv (lapP p) x := by simp [pv,lapP]
  have e4 : pv ((∑ k,X k^2)*lapP p) x=‖x‖^2*pv (lapP p) x := by simp [pv,e1]
  simp only [sj0,L,← sum_mul,← mul_sum,sum_add_distrib,sum_sub_distrib,mul_pow,e1,e2,e3,e4]
  simp only [Rd,Fin.sum_univ_three]; generalize exp _=E; field_simp; /-> E : ℝ  ⊢ E * ↑(j0 u) x * (-(pv p x * (‖x‖ * κ * (-t - (t - κ * s) + ‖x‖ * κ * t) + (t - κ * s + -(‖x‖ * κ * t)) * (1 + 1 + 1 - 1 + 2 * ↑j)) + ‖x‖ * (s + ‖x‖ * t) * pv (lapP p) x) + ‖x‖ * κ ^ 2 * pv p x * (s + ‖x‖ * t)) = E * ↑(j0 u) x * (2 * pv p x * ((1 + ↑j) * (κ * s - t) * (1 + ‖x‖ * 0) + κ * t * (2 + ↑j) * (0 + ‖x‖)) - s * pv (lapP p) x * (0 + ‖x‖) - ‖x‖ ^ 2 * t * pv (lapP p) x * (1 + ‖x‖ * 0)) -/ ring
def sb (i : ℕ×ℕ×ℕ×ℕ) := sj hk (1-i.1) i.1 (X 0^i.2.1*X 1^i.2.2.1*X 2^i.2.2.2)
def PS (d) := Submodule.span ℝ (sb hk '' (IX d : Set _))
lemma PS_mem (a : ℕ) (ha : a<2) {p : Pol} {j d} (hp : p.IsHomogeneous j) (h : a+j<d) : sj hk (1-a) a p∈PS hk d := by
  rw [p.as_sum,map_sum]; refine sum_mem fun m hm => ?_
  --> m : Fin 3 →₀ ℕ;  hm : m ∈ support p  ⊢ (sj hk (1 - ↑a) ↑a) ((monomial m) (coeff m p)) ∈ PS hk d
  have := hp (mem_support_iff.1 hm)
  --> this : (Finsupp.weight 1) m = j
  simp [Finsupp.weight_apply,Finsupp.sum_fintype,Fin.sum_univ_three] at this
  --> this : m 0 + m 1 + m 2 = j
  rw [monomial_eq,C_mul',map_smul,Finsupp.prod_pow,Fin.prod_univ_three]
  --> ⊢ coeff m p • (sj hk (1 - ↑a) ↑a) (X 0 ^ m 0 * X 1 ^ m 1 * X 2 ^ m 2) ∈ PS hk d
  exact Submodule.smul_mem _ _ (Submodule.subset_span ⟨(a,m 0,m 1,m 2),mIX.2 ⟨ha,by dsimp; omega⟩,rfl⟩)
lemma count0 (d) (u : G0) (h : ∀ i∈IX d,BF w0 (j0 (sb hk i)) (j0 u)=0) : κ*(d+1)*BF w0 (j0 u) (j0 u)≤AF κ u u := by
  have m0 {p : Pol} {j d} (hp : p.IsHomogeneous j) (h : 0+j<d) : sj hk 1 0 p∈PS hk d := by simpa using PS_mem hk 0 (by omega) hp h
  have m1 {p : Pol} {j d} (hp : p.IsHomogeneous j) (h : 1+j<d) : sj hk 0 1 p∈PS hk d := by simpa using PS_mem hk 1 (by omega) hp h
  rw [← TL_in,real_inner_self_eq_norm_sq]
  --> ⊢ κ * (↑d + 1) * ‖TL (j0 u)‖ ^ 2 ≤ ((AF κ) u) u
  have q1 (f g : G0) : AF κ f g=AF κ g f := by rw [AF_ap,AF_ap,BF_sym w1 (j0 f) (j0 g),sum_congr rfl fun k _ => BF_sym w1 (j1 k f) (j1 k g)]
  have q2 (d) : Module.Finite ℝ (PS hk d) := Module.Finite.span_of_finite ℝ ((finite_toSet (IX d)).image (sb hk))
  have q3 : Monotone (PS hk) := fun a b l => Submodule.span_mono (Set.image_mono fun i hi => mIX.2 (by have := mIX.1 hi; /-> a b : ℕ;  l : a ≤ b;  i : ℕ × ℕ × ℕ × ℕ;  hi : i ∈ ↑(IX a);  this : i.1 < 2 ∧ i.1 + i.2.1 + i.2.2.1 + i.2.2.2 < a  ⊢ i.1 < 2 ∧ i.1 + i.2.1 + i.2.2.1 + i.2.2.2 < b -/ omega))
  have q4 := ladder (V:=G0) (TL∘ₗj0) (AF κ) q1
  refine q4 (fun f => ?_) (PS hk) q2 q3 hk ?_ ?_ d u ?_
  --> f : ↥G0  ⊢ 0 ≤ ((AF κ) f) f
  · have p (f : DS Space) : 0≤BF w1 f f := integral_nonneg fun x => by simpa using mul_self_nonneg (f.1 x)
    rw [AF_ap]; /-> ⊢ 0 ≤ 1 / 2 * ∑ k, ((BF ⋯) ((j1 k) f)) ((j1 k) f) + κ ^ 2 / 2 * ((BF ⋯) (j0 f)) (j0 f) -/ exact add_nonneg (mul_nonneg (by norm_num) (sum_nonneg fun _ _ => p _)) (mul_nonneg (by positivity) (p _))
  --> ⊢ ∀ (d : ℕ), ∀ f ∈ PS hk (d + 1), ∃ g ∈ PS hk d, ∀ (u : ↥G0), ((AF κ) f) u = κ * (↑d + 1) * inner ℝ ((TL ∘ₗ j0) f) ((TL ∘ₗ j0) u) + inner ℝ ((TL ∘ₗ j0) g) ((TL ∘ₗ j0) u)
  · simp only [LinearMap.comp_apply,TL_in]
    --> ⊢ ∀ (d : ℕ), ∀ f ∈ PS hk (d + 1), ∃ g ∈ PS hk d, ∀ (u : ↥G0), ((AF κ) f) u = κ * (↑d + 1) * ((BF w0) (j0 f)) (j0 u) + ((BF w0) (j0 g)) (j0 u)
    intro d f hf
    --> h : ∀ i ∈ IX d✝, ((BF w0) (j0 (sb hk i))) (j0 u) = 0;  f : ↥G0;  hf : f ∈ PS hk (d + 1)
    induction hf using Submodule.span_induction with
    --> ⊢ ∃ g ∈ PS hk d, ∀ (u : ↥G0), ((AF κ) 0) u = κ * (↑d + 1) * ((BF w0) (j0 0)) (j0 u) + ((BF w0) (j0 g)) (j0 u)
    | zero => exact ⟨0,zero_mem _,by simp⟩
    | add f g _ _ a b =>
      --> g : ↥G0;  hx✝ : f ∈ Submodule.span ℝ (sb hk '' ↑(IX (d + 1)))
      --> hy✝ : g ∈ Submodule.span ℝ (sb hk '' ↑(IX (d + 1)))
      --> a : ∃ g ∈ PS hk d, ∀ (u : ↥G0), ((AF κ) f) u = κ * (↑d + 1) * ((BF w0) (j0 f)) (j0 u) + ((BF w0) (j0 g)) (j0 u)
      --> b : ∃ g_1 ∈ PS hk d, ∀ (u : ↥G0), ((AF κ) g) u = κ * (↑d + 1) * ((BF w0) (j0 g)) (j0 u) + ((BF w0) (j0 g_1)) (j0 u)
      --> ⊢ ∃ g_1 ∈ PS hk d, ∀ (u : ↥G0), ((AF κ) (f + g)) u = κ * (↑d + 1) * ((BF w0) (j0 (f + g))) (j0 u) + ((BF w0) (j0 g_1)) (j0 u)
      obtain ⟨a,ha,A⟩ := a; obtain ⟨b,hb,B⟩ := b
      --> a : ↥G0;  ha : a ∈ PS hk d
      --> A : ∀ (u : ↥G0), ((AF κ) f) u = κ * (↑d + 1) * ((BF w0) (j0 f)) (j0 u) + ((BF w0) (j0 a)) (j0 u)
      --> b : ↥G0;  hb : b ∈ PS hk d
      --> B : ∀ (u : ↥G0), ((AF κ) g) u = κ * (↑d + 1) * ((BF w0) (j0 g)) (j0 u) + ((BF w0) (j0 b)) (j0 u)
      exact ⟨a+b,add_mem ha hb,fun u => by simp only [map_add,LinearMap.add_apply,A,B]; /-> h : ∀ i ∈ IX d✝, ((BF w0) (j0 (sb hk i))) (j0 u✝) = 0  ⊢ κ * (↑d + 1) * ((BF w0) (j0 f)) (j0 u) + ((BF w0) (j0 a)) (j0 u) + (κ * (↑d + 1) * ((BF w0) (j0 g)) (j0 u) + ((BF w0) (j0 b)) (j0 u)) = κ * (↑d + 1) * (((BF w0) (j0 f)) (j0 u) + ((BF w0) (j0 g)) (j0 u)) + (((BF w0) (j0 a)) (j0 u) + ((BF w0) (j0 b)) (j0 u)) -/ ring⟩
    | smul c f _ a =>
      --> c : ℝ;  hx✝ : f ∈ Submodule.span ℝ (sb hk '' ↑(IX (d + 1)))
      --> a : ∃ g ∈ PS hk d, ∀ (u : ↥G0), ((AF κ) f) u = κ * (↑d + 1) * ((BF w0) (j0 f)) (j0 u) + ((BF w0) (j0 g)) (j0 u)
      --> ⊢ ∃ g ∈ PS hk d, ∀ (u : ↥G0), ((AF κ) (c • f)) u = κ * (↑d + 1) * ((BF w0) (j0 (c • f))) (j0 u) + ((BF w0) (j0 g)) (j0 u)
      obtain ⟨a,ha,A⟩ := a
      --> a : ↥G0;  ha : a ∈ PS hk d
      --> A : ∀ (u : ↥G0), ((AF κ) f) u = κ * (↑d + 1) * ((BF w0) (j0 f)) (j0 u) + ((BF w0) (j0 a)) (j0 u)
      exact ⟨c•a,Submodule.smul_mem _ _ ha,fun u => by simp only [map_smul,LinearMap.smul_apply,A,smul_eq_mul]; /-> h : ∀ i ∈ IX d✝, ((BF w0) (j0 (sb hk i))) (j0 u✝) = 0  ⊢ c * (κ * (↑d + 1) * ((BF w0) (j0 f)) (j0 u) + ((BF w0) (j0 a)) (j0 u)) = κ * (↑d + 1) * (c * ((BF w0) (j0 f)) (j0 u)) + c * ((BF w0) (j0 a)) (j0 u) -/ ring⟩
    | mem f hf =>
      --> hf : f ∈ sb hk '' ↑(IX (d + 1))
      obtain ⟨⟨a,i,j,k⟩,m,rfl⟩ := hf
      --> a i j k : ℕ;  m : (a, i, j, k) ∈ ↑(IX (d + 1))
      --> ⊢ ∃ g ∈ PS hk d, ∀ (u : ↥G0), ((AF κ) (sb hk (a, i, j, k))) u = κ * (↑d + 1) * ((BF w0) (j0 (sb hk (a, i, j, k)))) (j0 u) + ((BF w0) (j0 g)) (j0 u)
      obtain ⟨ha,m⟩ := mIX.1 m
      --> ha : (a, i, j, k).1 < 2
      --> m : (a, i, j, k).1 + (a, i, j, k).2.1 + (a, i, j, k).2.2.1 + (a, i, j, k).2.2.2 < d + 1
      dsimp only [sb] at ha m ⊢
      --> ha : a < 2;  m : a + i + j + k < d + 1
      --> ⊢ ∃ g ∈ PS hk d, ∀ (u : ↥G0), ((AF κ) ((sj hk (1 - ↑a) ↑a) (X 0 ^ i * X 1 ^ j * X 2 ^ k))) u = κ * (↑d + 1) * ((BF w0) (j0 ((sj hk (1 - ↑a) ↑a) (X 0 ^ i * X 1 ^ j * X 2 ^ k)))) (j0 u) + ((BF w0) (j0 g)) (j0 u)
      have hp : (X 0^i*X 1^j*X 2^k : Pol).IsHomogeneous (i+j+k) := ((isHomogeneous_X_pow _ _).mul (isHomogeneous_X_pow _ _)).mul (isHomogeneous_X_pow _ _)
      replace m : a+(i+j+k)≤d := by omega
      generalize (X 0^i*X 1^j*X 2^k : Pol)=p at *
      --> p : Pol;  hp : IsHomogeneous p (i + j + k)
      --> ⊢ ∃ g ∈ PS hk d, ∀ (u : ↥G0), ((AF κ) ((sj hk (1 - ↑a) ↑a) p)) u = κ * (↑d + 1) * ((BF w0) (j0 ((sj hk (1 - ↑a) ↑a) p))) (j0 u) + ((BF w0) (j0 g)) (j0 u)
      generalize i+j+k=n at *
      --> n : ℕ;  m : a + n ≤ d;  hp : IsHomogeneous p n
      have hl : lapP p=0 ∨ 2≤n ∧ (lapP p).IsHomogeneous (n-1-1) := by
        by_cases h : 2≤n
        --> h : 2 ≤ n
        · exact .inr ⟨h,IsHomogeneous.sum _ _ _ fun k _ => hp.pderiv.pderiv⟩
        --> h : ¬2 ≤ n
        · refine .inl (sum_eq_zero fun k _ => ?_)
          --> m✝ : (a, i, j, k✝) ∈ ↑(IX (d + 1));  k : Fin 3;  x✝ : k ∈ univ  ⊢ (pderiv k) ((pderiv k) p) = 0
          have := (hp.pderiv (i:=k)).totalDegree_le
          --> this : ((pderiv k) p).totalDegree ≤ n - 1
          rw [(totalDegree_eq_zero_iff_eq_C (p:=pderiv k p)).1 (by omega),pderiv_C]
      have top : (κ*((a+n:ℕ)-d))•sj hk (1-a) a p∈PS hk d := by
        rcases m.eq_or_lt with e|e
        --> e : a + n = d
        · simp only [e,sub_self,mul_zero,zero_smul,zero_mem]
        --> e : a + n < d
        · exact Submodule.smul_mem _ _ (PS_mem hk a ha hp e)
      obtain rfl|rfl : a=0∨a=1 := by omega
      --> ⊢ ∃ g ∈ PS hk d, ∀ (u : ↥G0), ((AF κ) ((sj hk (1 - ↑0) ↑0) p)) u = κ * (↑d + 1) * ((BF w0) (j0 ((sj hk (1 - ↑0) ↑0) p))) (j0 u) + ((BF w0) (j0 g)) (j0 u)
      · refine ⟨_,add_mem top (Submodule.smul_mem _ (-1/2:ℝ) (x:=sj hk 0 1 (lapP p)) ?_),fun u => ?_⟩
        --> ⊢ (sj hk 0 1) (lapP p) ∈ PS hk d
        · rcases hl with e|⟨e,l⟩; simp [e]; /-> e : 2 ≤ n;  l : IsHomogeneous (lapP p) (n - 1 - 1) -/ exact m1 l (by omega)
        --> h : ∀ i ∈ IX d✝, ((BF w0) (j0 (sb hk i))) (j0 u✝) = 0
        --> ⊢ ((AF κ) ((sj hk (1 - ↑0) ↑0) p)) u = … + ((BF w0) (j0 ((κ * (↑(0 + n) - ↑d)) • (sj hk (1 - ↑0) ↑0) p + (-1 / 2) • (sj hk 0 1) (lapP p)))) (j0 u)
        · rw [sj_eq hk _ _ hp]; simp; /-> ⊢ (1 + ↑n) * κ * ((BF w0) (j0 ((sj hk 1 0) p))) (j0 u) - 2⁻¹ * ((BF w0) (j0 ((sj hk 0 1) (lapP p)))) (j0 u) = κ * (↑d + 1) * ((BF w0) (j0 ((sj hk 1 0) p))) (j0 u) + (κ * (↑n - ↑d) * ((BF w0) (j0 ((sj hk 1 0) p))) (j0 u) + -1 / 2 * ((BF w0) (j0 ((sj hk 0 1) (lapP p)))) (j0 u)) -/ ring
      --> ⊢ ∃ g ∈ PS hk d, ∀ (u : ↥G0), ((AF κ) ((sj hk (1 - ↑1) ↑1) p)) u = κ * (↑d + 1) * ((BF w0) (j0 ((sj hk (1 - ↑1) ↑1) p))) (j0 u) + ((BF w0) (j0 g)) (j0 u)
      · refine ⟨_,add_mem (add_mem top (Submodule.smul_mem _ (-1-n:ℝ) (m0 hp (by omega)))) (Submodule.smul_mem _ (-1/2:ℝ) (x:=sj hk 1 0 ((∑ k,X k^2)*lapP p)) ?_),fun u => ?_⟩
        --> ⊢ (sj hk 1 0) ((∑ k, X k ^ 2) * lapP p) ∈ PS hk d
        · rcases hl with e|⟨e,l⟩; simp [e]; exact m0 ((IsHomogeneous.sum _ _ 2 fun k _ => isHomogeneous_X_pow _ _).mul l) (by omega)
        --> h : ∀ i ∈ IX d✝, ((BF w0) (j0 (sb hk i))) (j0 u✝) = 0
        --> ⊢ ((AF κ) ((sj hk (1 - ↑1) ↑1) p)) u = … + ((BF w0) (j0 ((κ * (↑(1 + n) - ↑d)) • (sj hk (1 - ↑1) ↑1) p + (-1 - ↑n) • (sj hk 1 0) p + (-1 / 2) • (sj hk 1 0) ((∑ k, X k ^ 2) * lapP p)))) (j0 u)
        · rw [sj_eq hk _ _ hp]; simp; /-> ⊢ (-↑n + -1) * ((BF w0) (j0 ((sj hk 1 0) p))) (j0 u) + (2 + ↑n) * κ * ((BF w0) (j0 ((sj hk 0 1) p))) (j0 u) - 2⁻¹ * ((BF w0) (j0 ((sj hk 1 0) ((∑ k, X k ^ 2) * lapP p)))) (j0 u) = κ * (↑d + 1) * ((BF w0) (j0 ((sj hk 0 1) p))) (j0 u) + (κ * (1 + ↑n - ↑d) * ((BF w0) (j0 ((sj hk 0 1) p))) (j0 u) + (-1 - ↑n) * ((BF w0) (j0 ((sj hk 1 0) p))) (j0 u) + -1 / 2 * ((BF w0) (j0 ((sj hk 1 0) ((∑ k, X k ^ 2) * lapP p)))) (j0 u)) -/ ring
  --> ⊢ ∀ (u : ↥(Lp ℝ 2 volume)), (∀ (d : ℕ), ∀ f ∈ PS hk d, inner ℝ ((TL ∘ₗ j0) f) u = 0) → u = 0
  · refine fun v hv => complete hk v fun p => ?_
    --> v : ↥(Lp ℝ 2 volume);  hv : ∀ (d : ℕ), ∀ f ∈ PS hk d, inner ℝ ((TL ∘ₗ j0) f) v = 0;  p : Pol
    --> ⊢ inner ℝ (TL (pex hk p)) v = 0
    rw [show pex hk p=j0 (sj hk 1 0 p) by ext x; simp [sj0,Rd,pex],← sum_homogeneousComponent p]
    --> ⊢ inner ℝ (TL (j0 ((sj hk 1 0) (∑ i ∈ range (totalDegree p + 1), (homogeneousComponent i) p)))) v = 0
    simp only [map_sum,sum_inner]
    --> ⊢ ∑ i ∈ range (totalDegree p + 1), inner ℝ (TL (j0 ((sj hk 1 0) ((homogeneousComponent i) p)))) v = 0
    exact sum_eq_zero fun j _ => hv (j+1) _ (m0 (homogeneousComponent_isHomogeneous j p) (by omega))
  --> ⊢ ∀ f ∈ PS hk d, inner ℝ ((TL ∘ₗ j0) f) ((TL ∘ₗ j0) u) = 0
  · simp only [LinearMap.comp_apply,TL_in]
    --> ⊢ ∀ f ∈ PS hk d, ((BF w0) (j0 f)) (j0 u) = 0
    exact fun f hf => (Submodule.span_le (p:=LinearMap.ker ((BF w0).flip (j0 u)∘ₗj0))).2 (by rintro _ ⟨i,hi,rfl⟩; exact h i hi) hf
abbrev G1 := Gam Set.univ
lemma count (c : Space) (d : ℕ) : ∃ l : G1 →ₗ[ℝ] (IX d → ℝ),∀ u,l u=0 → κ*(d+1)*BF (wC c) (j0 u) (j0 u)≤AF κ u u := by
  let s (f : DS Space) : DS Space := ⟨_,(dec f).shift c⟩
  let S : G1 →ₗ[ℝ] G0 := ⟨⟨fun f => ⟨(s f.1.1,fun k => s (f.1.2 k)),fun k x _ => by simpa only [LD,s,add_right_comm] using f.2 k (x+c) trivial⟩,fun _ _ => rfl⟩,fun _ _ => rfl⟩
  refine ⟨LinearMap.pi fun i => BF w0 (j0 (sb hk i))∘ₗj0∘ₗS,fun u h => ?_⟩
  --> u : ↥G1;  h : (LinearMap.pi fun i => (BF w0) (j0 (sb hk ↑i)) ∘ₗ j0 ∘ₗ S) u = 0
  have := count0 hk d (S u) fun i hi => congrFun h ⟨i,hi⟩
  --> this : κ * (↑d + 1) * ((BF w0) (j0 (S u))) (j0 (S u)) ≤ ((AF κ) (S u)) (S u)
  have a (f) : BF w1 f f=BF w1 (s f) (s f) := (integral_add_right_eq_self _ c).symm
  have b (f) : BF (wC c) f f=BF w0 (s f) (s f) := by rw [BF_ap,← integral_add_right_eq_self _ c]; /-> ⊢ ∫ (x : Space), ‖x + c - c‖⁻¹ * (↑f (x + c) * ↑f (x + c)) ∂volume = ((BF w0) (s f)) (s f) -/ simp [BF_ap,s]
  rw [AF_ap] at this ⊢
  --> this : … ≤ 1 / 2 * ∑ k, ((BF ⋯) ((j1 k) (S u))) ((j1 k) (S u)) + κ ^ 2 / 2 * ((BF ⋯) (j0 (S u))) (j0 (S u))
  --> ⊢ … ≤ 1 / 2 * ∑ k, ((BF ⋯) ((j1 k) u)) ((j1 k) u) + κ ^ 2 / 2 * ((BF ⋯) (j0 u)) (j0 u)
  rw [b,a,sum_congr rfl fun k _ => a (j1 k u)]; /-> ⊢ κ * (↑d + 1) * ((BF w0) (s (j0 u))) (s (j0 u)) ≤ 1 / 2 * ∑ k, ((BF ⋯) (s ((j1 k) u))) (s ((j1 k) u)) + κ ^ 2 / 2 * ((BF ⋯) (s (j0 u))) (s (j0 u)) -/ exact this
end
end

noncomputable section
open MeasureTheory Finset Real
set_option maxHeartbeats 200000
open Numerics
def La (p : ℝ) : ℕ → ℝ → ℝ
  | 0,x => exp (-p*x^2)
  | t+1,x => 2*p*(x*La p t x-t*La p (t-1) x)
lemma La0 (p x) : La p 0 x=exp (-p*x^2) := by rw [La]
lemma LaS (p t x) : La p (t+1) x=2*p*(x*La p t x-t*La p (t-1) x) := by rw [La]
lemma ind2 {P : ℕ → Prop} (z : P 0) (s : ∀ t,P t → P (t-1) → P (t+1)) (t) : P t := by
  induction t using Nat.strong_induction_on with | _ t h => cases t; exacts [z,s _ (h _ (by omega)) (h _ (by omega))]
lemma LaD (p t x) : HasDerivAt (La p t) (-La p (t+1) x) x := by
  induction t using ind2 with
  --> ⊢ HasDerivAt (La p 0) (-La p (0 + 1) x) x
  | z => rw [funext (La0 p),LaS,La0]; /-> ⊢ HasDerivAt (fun x => rexp (-p * x ^ 2)) (-(2 * p * (x * rexp (-p * x ^ 2) - ↑0 * rexp (-p * x ^ 2)))) x -/ exact ((hasDerivAt_pow 2 x).const_mul (-p)).exp.congr_deriv (by simp; /-> ⊢ rexp (-(p * x ^ 2)) * (p * (2 * x)) = 2 * p * (x * rexp (-(p * x ^ 2))) -/ ring)
  | s t a b =>
    --> a : HasDerivAt (La p t) (-La p (t + 1) x) x;  b : HasDerivAt (La p (t - 1)) (-La p (t - 1 + 1) x) x
    --> ⊢ HasDerivAt (La p (t + 1)) (-La p (t + 1 + 1) x) x
    have := (((hasDerivAt_id' x).fun_mul a).fun_sub (b.const_mul (t:ℝ))).const_mul (2*p)
    --> this : HasDerivAt (fun y => 2 * p * (y * La p t y - ↑t * La p (t - 1) y)) (2 * p * (1 * La p t x + x * -La p (t + 1) x - ↑t * -La p (t - 1 + 1) x)) x
    simp only [← LaS] at this
    --> this : HasDerivAt (fun y => La p (t + 1) y) … x
    refine this.congr_deriv ?_
    --> ⊢ 2 * p * (1 * La p t x + x * -La p (t + 1) x - ↑t * -La p (t - 1 + 1) x) = -La p (t + 1 + 1) x
    rw [LaS p (t+1)]; /-> ⊢ … = -(2 * p * (x * La p (t + 1) x - ↑(t + 1) * La p (t + 1 - 1) x)) -/ cases t <;> simp <;> ring
lemma Lad {p} (h : 0<p) (t) : Dec (La p t) := by
  induction t using ind2 with
  | z =>
    --> ⊢ Dec (La p 0)
    rw [funext (La0 p)]; refine ⟨by fun_prop,p,h,exp p,fun x => ?_⟩
    --> x : ℝ  ⊢ |(fun x => rexp (-p * x ^ 2)) x| ≤ rexp p * rexp (-p * ‖x‖)
    rw [abs_exp,← exp_add,exp_le_exp,norm_eq_abs,← sq_abs x]
    --> ⊢ -p * |x| ^ 2 ≤ p + -p * |x|
    have : |x| ≤ |x|^2+1 := by nlinarith [sq_nonneg (|x| - 1),abs_nonneg x]
    nlinarith
  --> a : Dec (La p t);  b : Dec (La p (t - 1))  ⊢ Dec (La p (t + 1))
  | s t a b => rw [funext (LaS p t)]; /-> ⊢ Dec fun x => 2 * p * (x * La p t x - ↑t * La p (t - 1) x) -/ exact (((Tm.clm (.id ℝ ℝ)).dec a).sub (b.cm _)).cm _
lemma LaX {p} (h : 0<p) (t x) : x*La p t x=La p (t+1) x/(2*p)+t*La p (t-1) x := by rw [LaS]; field_simp; /-> ⊢ x * La p t x = x * La p t x - ↑t * La p (t - 1) x + ↑t * La p (t - 1) x -/ ring
lemma conv {p q} (hp : 0<p) (hq : 0<q) (A B t u) : ∫ x,La p t (x-A)*La q u (x-B)=√(π/(p+q))*(-1)^u*La (red p q) (t+u) (B-A) := by
  obtain ⟨I,h⟩ : ∃ I : ℕ → ℕ → ℝ,∀ t u,HI (fun x => La p t (x-A)*La q u (x-B)) (I t u) := ⟨_,fun t u => (((Lad hp t).shift (-A)).mul ((Lad hq u).shift (-B))).hi⟩
  have s (t u) : I t (u+1) = -I (t+1) u := by
    have k := ((h t (u+1)).add (h (t+1) u)).cm (-1)
    --> k : HI (fun x => -1 * (La p t (x - A) * La q (u + 1) (x - B) + La p (t + 1) (x - A) * La q u (x - B))) (-1 * (I t (u + 1) + I (t + 1) u))
    have := integral_eq_zero_of_hasDerivAt_of_integrable (fun x => (((LaD p t _).comp_sub_const x A).fun_mul ((LaD q u _).comp_sub_const x B)).congr_deriv (by ring)) k.1 (h t u).1
    --> this : ∫ (x : ℝ), -1 * (La p t (x - A) * La q (u + 1) (x - B) + La p (t + 1) (x - A) * La q u (x - B)) = 0
    linarith [k.2]
  rw [(h t u).2]
  --> ⊢ I t u = √(π / (p + q)) * (-1) ^ u * La (red p q) (t + u) (B - A)
  induction u generalizing t with
  --> i : ∀ (t : ℕ), I t u = √(π / (p + q)) * (-1) ^ u * La (red p q) (t + u) (B - A)
  --> ⊢ I t (u + 1) = √(π / (p + q)) * (-1) ^ (u + 1) * La (red p q) (t + (u + 1)) (B - A)
  | succ u i => rw [s,i,show t+1+u=t+(u+1) by omega]; /-> ⊢ -(√(π / (p + q)) * (-1) ^ u * La (red p q) (t + (u + 1)) (B - A)) = … -/ ring
  | zero =>
    --> ⊢ I t 0 = √(π / (p + q)) * (-1) ^ 0 * La (red p q) (t + 0) (B - A)
    simp only [pow_zero,mul_one,add_zero]
    --> ⊢ I t 0 = √(π / (p + q)) * La (red p q) t (B - A)
    induction t using ind2 with
    | z =>
      --> ⊢ I 0 0 = √(π / (p + q)) * La (red p q) 0 (B - A)
      rw [← (h 0 0).2,← integral_gaussian,← integral_mul_const,← integral_add_right_eq_self _ ((p*A+q*B)/(p+q))]
      --> ⊢ ∫ (x : ℝ), La p 0 (x + (p * A + q * B) / (p + q) - A) * La q 0 (x + (p * A + q * B) / (p + q) - B) ∂volume = ∫ (a : ℝ), rexp (-(p + q) * a ^ 2) * La (red p q) 0 (B - A)
      congr 1; ext x; simp only [La0,← exp_add,red]; congr 1; field_simp; /-> x : ℝ  ⊢ -(p * (x * (p + q) + (p * A + q * B) - A * (p + q)) ^ 2) + -(q * (x * (p + q) + (p * A + q * B) - B * (p + q)) ^ 2) = (p + q) * (-(x ^ 2 * (p + q) ^ 2) + -(p * q * (B - A) ^ 2)) -/ ring
    | s t a b =>
      --> a : I t 0 = √(π / (p + q)) * La (red p q) t (B - A)
      --> b : I (t - 1) 0 = √(π / (p + q)) * La (red p q) (t - 1) (B - A)
      --> ⊢ I (t + 1) 0 = √(π / (p + q)) * La (red p q) (t + 1) (B - A)
      have := (((h (t+1) 0).cm q).sub ((h t (0+1)).cm p)).eq ((((h t 0).cm (B-A)).sub ((h (t-1) 0).cm t)).cm (2*p*q)) fun x => by rw [LaS,LaS]; push_cast; /-> x : ℝ  ⊢ q * (2 * p * ((x - A) * La p t (x - A) - ↑t * La p (t - 1) (x - A)) * La q 0 (x - B)) - p * (La p t (x - A) * (2 * q * ((x - B) * La q 0 (x - B) - 0 * La q 0 (x - B)))) = 2 * p * q * ((B - A) * (La p t (x - A) * La q 0 (x - B)) - ↑t * (La p (t - 1) (x - A) * La q 0 (x - B))) -/ ring
      --> this : q * I (t + 1) 0 - p * I t (0 + 1) = 2 * p * q * ((B - A) * I t 0 - ↑t * I (t - 1) 0)
      rw [s t 0,a,b] at this
      --> this : q * I (t + 1) 0 - p * -I (t + 1) 0 = 2 * p * q * ((B - A) * (√(π / (p + q)) * La (red p q) t (B - A)) - ↑t * (√(π / (p + q)) * La (red p q) (t - 1) (B - A)))
      rw [LaS]; generalize La (red p q)=L at *; generalize √(π/(p+q))=S at *; rw [red]; field_simp; /-> L : ℕ → ℝ → ℝ;  S : ℝ;  a : I t 0 = S * L t (B - A);  b : I (t - 1) 0 = S * L (t - 1) (B - A);  this : q * I (t + 1) 0 - p * -I (t + 1) 0 = 2 * p * q * ((B - A) * (S * L t (B - A)) - ↑t * (S * L (t - 1) (B - A)))  ⊢ I (t + 1) 0 * (p + q) = S * 2 * p * q * ((B - A) * L t (B - A) - ↑t * L (t - 1) (B - A)) -/ linarith
lemma h00 : h0 0=1 := by rw [h0]; /-> ⊢ (if 0 = 0 then 1 else if 0 = 1 then 0 else -2 * ↑(0 - 1) * h0 (0 - 2)) = 1 -/ simp
lemma h0S (t) : h0 (t+1) = -2*t*h0 (t-1) := by rw [h0]; /-> ⊢ (if t + 1 = 0 then 1 else if t + 1 = 1 then 0 else -2 * ↑(t + 1 - 1) * h0 (t + 1 - 2)) = -2 * ↑t * h0 (t - 1) -/ cases t <;> simp
lemma h0o (t) : h0 (2*t+1)=0 := by
  induction t with
  --> ⊢ h0 (2 * 0 + 1) = 0
  | zero => rw [h0S]; /-> ⊢ -2 * ↑(2 * 0) * h0 (2 * 0 - 1) = 0 -/ simp
  --> i : h0 (2 * t + 1) = 0  ⊢ h0 (2 * (t + 1) + 1) = 0
  | succ t i => rw [h0S,show 2*(t+1)-1=2*t+1 by omega,i]; /-> ⊢ -2 * ↑(2 * (t + 1)) * 0 = 0 -/ simp
lemma Laz (p t) : La p t 0=h0 t*p^(t/2) := by
  induction t using ind2 with
  --> ⊢ La p 0 0 = h0 0 * p ^ (0 / 2)
  | z => simp [La0,h00]
  | s t a b =>
    --> a : La p t 0 = h0 t * p ^ (t / 2);  b : La p (t - 1) 0 = h0 (t - 1) * p ^ ((t - 1) / 2)
    --> ⊢ La p (t + 1) 0 = h0 (t + 1) * p ^ ((t + 1) / 2)
    rw [LaS,b,h0S]; rcases t with _|t; /-> a : La p 0 0 = h0 0 * p ^ (0 / 2);  b : La p (0 - 1) 0 = h0 (0 - 1) * p ^ ((0 - 1) / 2)  ⊢ 2 * p * (0 * La p 0 0 - ↑0 * (h0 (0 - 1) * p ^ ((0 - 1) / 2))) = -2 * ↑0 * h0 (0 - 1) * p ^ ((0 + 1) / 2) -/ simp
    --> a : La p (t + 1) 0 = h0 (t + 1) * p ^ ((t + 1) / 2)
    --> b : La p (t + 1 - 1) 0 = h0 (t + 1 - 1) * p ^ ((t + 1 - 1) / 2)
    --> ⊢ 2 * p * (0 * La p (t + 1) 0 - ↑(t + 1) * (h0 (t + 1 - 1) * p ^ ((t + 1 - 1) / 2))) = -2 * ↑(t + 1) * h0 (t + 1 - 1) * p ^ ((t + 1 + 1) / 2)
    rw [show (t+1+1)/2=(t+1-1)/2+1 by omega]; /-> ⊢ … = -2 * ↑(t + 1) * h0 (t + 1 - 1) * p ^ ((t + 1 - 1) / 2 + 1) -/ ring
lemma hcS (t n) : hc (t+1) (n+1)=2*hc t n-2*t*hc (t-1) n := by rw [hc]; /-> ⊢ (if t + 1 = 0 then ↑(if n + 1 = 0 then 1 else 0) else if n + 1 = 0 then 0 else 2 * hc (t + 1 - 1) (n + 1 - 1) - ↑(2 * (t + 1 - 1)) * hc (t + 1 - 2) (n + 1 - 1)) = 2 * hc t n - 2 * ↑t * hc (t - 1) n -/ simp
lemma hcz (t n) (h : t<n ∨ 2*n<t) : hc t n=0 := by
  induction t using ind2 generalizing n with
  --> h : 0 < n ∨ 2 * n < 0  ⊢ hc 0 n = 0
  | z => rw [hc]; simp; /-> ⊢ ¬n = 0 -/ omega
  | s t a b =>
    --> a : ∀ (n : ℕ), t < n ∨ 2 * n < t → hc t n = 0
    --> b : ∀ (n : ℕ), t - 1 < n ∨ 2 * n < t - 1 → hc (t - 1) n = 0;  h : t + 1 < n ∨ 2 * n < t + 1
    --> ⊢ hc (t + 1) n = 0
    rcases n with _|n; rw [hc]; /-> h : t + 1 < 0 ∨ 2 * 0 < t + 1  ⊢ (if t + 1 = 0 then ↑(if 0 = 0 then 1 else 0) else if 0 = 0 then 0 else 2 * hc (t + 1 - 1) (0 - 1) - ↑(2 * (t + 1 - 1)) * hc (t + 1 - 2) (0 - 1)) = 0 -/ simp
    --> h : t + 1 < n + 1 ∨ 2 * (n + 1) < t + 1  ⊢ hc (t + 1) (n + 1) = 0
    rw [hcS,a _ (by omega),b _ (by omega)]; /-> ⊢ 2 * 0 - 2 * ↑t * 0 = 0 -/ simp
lemma Lah (p x t N) (h : t<N) : La p t x=∑ n∈range N,hc t n*x^(2*n-t)*(p^n*exp (-p*x^2)) := by
  induction t using ind2 generalizing N with
  --> h : 0 < N  ⊢ La p 0 x = ∑ n ∈ range N, hc 0 n * x ^ (2 * n - 0) * (p ^ n * rexp (-p * x ^ 2))
  | z => rw [sum_eq_single_of_mem 0 (mem_range.2 h) fun n _ h => by simp [hcz 0 n (by omega)],hc]; /-> ⊢ La p 0 x = (if 0 = 0 then ↑(if 0 = 0 then 1 else 0) else if 0 = 0 then 0 else 2 * hc (0 - 1) (0 - 1) - ↑(2 * (0 - 1)) * hc (0 - 2) (0 - 1)) * x ^ (2 * 0 - 0) * (p ^ 0 * rexp (-p * x ^ 2)) -/ simp [La0]
  | s t a b =>
    --> a : ∀ (N : ℕ), t < N → La p t x = ∑ n ∈ range N, hc t n * x ^ (2 * n - t) * (p ^ n * rexp (-p * x ^ 2))
    --> b : ∀ (N : ℕ), t - 1 < N → La p (t - 1) x = ∑ n ∈ range N, hc (t - 1) n * x ^ (2 * n - (t - 1)) * (p ^ n * rexp (-p * x ^ 2))
    --> h : t + 1 < N
    --> ⊢ La p (t + 1) x = ∑ n ∈ range N, hc (t + 1) n * x ^ (2 * n - (t + 1)) * (p ^ n * rexp (-p * x ^ 2))
    rcases N with _|N; /-> h : t + 1 < 0  ⊢ La p (t + 1) x = ∑ n ∈ range 0, hc (t + 1) n * x ^ (2 * n - (t + 1)) * (p ^ n * rexp (-p * x ^ 2)) -/ omega
    --> h : t + 1 < N + 1
    --> ⊢ La p (t + 1) x = ∑ n ∈ range (N + 1), hc (t + 1) n * x ^ (2 * n - (t + 1)) * (p ^ n * rexp (-p * x ^ 2))
    rw [LaS,a N (by omega),b N (by omega),sum_range_succ',hcz (t+1) 0 (by omega)]
    --> ⊢ 2 * p * (x * ∑ n ∈ range N, hc t n * x ^ (2 * n - t) * (p ^ n * rexp (-p * x ^ 2)) - ↑t * ∑ n ∈ range N, hc (t - 1) n * x ^ (2 * n - (t - 1)) * (p ^ n * rexp (-p * x ^ 2))) = ∑ k ∈ range N, hc (t + 1) (k + 1) * x ^ (2 * (k + 1) - (t + 1)) * (p ^ (k + 1) * rexp (-p * x ^ 2)) + 0 * x ^ (2 * 0 - (t + 1)) * (p ^ 0 * rexp (-p * x ^ 2))
    simp only [zero_mul,add_zero,mul_sum,← sum_sub_distrib]
    --> ⊢ ∑ i ∈ range N, 2 * p * (x * (hc t i * x ^ (2 * i - t) * (p ^ i * rexp (-p * x ^ 2))) - ↑t * (hc (t - 1) i * x ^ (2 * i - (t - 1)) * (p ^ i * rexp (-p * x ^ 2)))) = …
    refine sum_congr rfl fun n _ => ?_
    --> n : ℕ;  x✝ : n ∈ range N
    --> ⊢ 2 * p * (x * (hc t n * x ^ (2 * n - t) * (p ^ n * rexp (-p * x ^ 2))) - ↑t * (hc (t - 1) n * x ^ (2 * n - (t - 1)) * (p ^ n * rexp (-p * x ^ 2)))) = hc (t + 1) (n + 1) * x ^ (2 * (n + 1) - (t + 1)) * (p ^ (n + 1) * rexp (-p * x ^ 2))
    have e : hc t n*x^(2*(n+1)-(t+1))=hc t n*x^(2*n-t+1) := by
      by_cases k : 2*n<t; simp [hcz t n (.inr k)]; congr 2; /-> k : ¬2 * n < t  ⊢ 2 * (n + 1) - (t + 1) = 2 * n - t + 1 -/ omega
    have f : t*x^(2*(n+1)-(t+1))=t*x^(2*n-(t-1)) := by
      cases t; simp; congr 2; omega
    rw [hcS]; /-> ⊢ … = (2 * hc t n - 2 * ↑t * hc (t - 1) n) * x ^ (2 * (n + 1) - (t + 1)) * (p ^ (n + 1) * rexp (-p * x ^ 2)) -/ linear_combination 2*p^(n+1)*exp (-p*x^2)*(hc (t-1) n*f-e)
def HG (p c : ℝ) (t u v : ℕ) (x : Space) := La p t (x 0)*La p u (x 1)*La p v (x 2-c)
lemma nsq (x : Space) : ‖x‖^2=x 0^2+x 1^2+x 2^2 := by simp [EuclideanSpace.norm_sq_eq,Fin.sum_univ_three]
lemma HGd {p} (h : 0<p) (c t u v) : Dec (HG p c t u v) := by
  refine (((Lad h t).ten (Lad h u)).ten ((Lad h v).shift (-c))).cmp (u:=fun x : Space => ((x 0,x 1),x 2)) (by fun_prop) 2 0 two_pos fun x => ?_
  --> x : Space  ⊢ ‖x‖ ≤ 2 * (‖((x.ofLp 0, x.ofLp 1), x.ofLp 2)‖ + 0)
  have := le_refl ‖((x 0,x 1),x 2)‖
  --> this : ‖((x.ofLp 0, x.ofLp 1), x.ofLp 2)‖ ≤ ‖((x.ofLp 0, x.ofLp 1), x.ofLp 2)‖
  rw [norm_prod_le_iff,norm_prod_le_iff] at this
  --> this : (‖((x.ofLp 0, x.ofLp 1), x.ofLp 2).1.1‖ ≤ ‖((x.ofLp 0, x.ofLp 1), x.ofLp 2)‖ ∧ ‖((x.ofLp 0, x.ofLp 1), x.ofLp 2).1.2‖ ≤ ‖((x.ofLp 0, x.ofLp 1), x.ofLp 2)‖) ∧ ‖((x.ofLp 0, x.ofLp 1), x.ofLp 2).2‖ ≤ ‖((x.ofLp 0, x.ofLp 1), x.ofLp 2)‖
  generalize ‖((x 0,x 1),x 2)‖=r at *
  --> r : ℝ;  this : (… ≤ r ∧ … ≤ r) ∧ … ≤ r  ⊢ ‖x‖ ≤ 2 * (r + 0)
  simp only [norm_eq_abs] at this
  --> this : (|x.ofLp 0| ≤ r ∧ |x.ofLp 1| ≤ r) ∧ |x.ofLp 2| ≤ r
  have k {a : ℝ} (h : |a| ≤ r) : a^2≤r^2 := sq_le_sq' (abs_le.1 h).1 (abs_le.1 h).2
  exact le_of_sq_le_sq (by nlinarith [nsq x,k this.1.1,k this.1.2,k this.2,sq_nonneg r]) (by linarith [abs_nonneg (x 2),this.2])
lemma int3 (f g h : ℝ → ℝ) : ∫ x : Space,f (x 0)*g (x 1)*h (x 2)=(∫ x,f x)*(∫ x,g x)*∫ x,h x := …  -- left out, as it's much like another proof
lemma conv3 {p q} (hp : 0<p) (hq : 0<q) (A B t u v i j k z) : ∫ x,HG p A t u v (z+x)*HG q B i j k x=√(π/(p+q))^3*(-1)^(i+j+k)*HG (red p q) (A-B) (t+i) (u+j) (v+k) z := by
  have := int3 (fun x => La p t (x- -z 0)*La q i (x-0)) (fun x => La p u (x- -z 1)*La q j (x-0)) (fun x => La p v (x-(A-z 2))*La q k (x-B))
  --> this : ∫ (x : Space), La p t (x.ofLp 0 - -z.ofLp 0) * La q i (x.ofLp 0 - 0) * (La p u (x.ofLp 1 - -z.ofLp 1) * La q j (x.ofLp 1 - 0)) * (La p v (x.ofLp 2 - (A - z.ofLp 2)) * La q k (x.ofLp 2 - B)) = ((∫ (x : ℝ), La p t (x - -z.ofLp 0) * La q i (x - 0)) * ∫ (x : ℝ), La p u (x - -z.ofLp 1) * La q j (x - 0)) * ∫ (x : ℝ), La p v (x - (A - z.ofLp 2)) * La q k (x - B)
  simp only [conv hp hq] at this
  --> this : … = √(π / (p + q)) * (-1) ^ i * La (red p q) (t + i) (0 - -z.ofLp 0) * (√(π / (p + q)) * (-1) ^ j * La (red p q) (u + j) (0 - -z.ofLp 1)) * (√(π / (p + q)) * (-1) ^ k * La (red p q) (v + k) (B - (A - z.ofLp 2)))
  refine Eq.trans ?_ (this.trans ?_)
  --> ⊢ … = ∫ (x : Space), La p t (x.ofLp 0 - -z.ofLp 0) * La q i (x.ofLp 0 - 0) * (La p u (x.ofLp 1 - -z.ofLp 1) * La q j (x.ofLp 1 - 0)) * (La p v (x.ofLp 2 - (A - z.ofLp 2)) * La q k (x.ofLp 2 - B))
  · congr 1; ext x; simp only [HG,PiLp.add_apply]; /-> x : Space  ⊢ La p t (z.ofLp 0 + x.ofLp 0) * La p u (z.ofLp 1 + x.ofLp 1) * La p v (z.ofLp 2 + x.ofLp 2 - A) * (La q i (x.ofLp 0) * La q j (x.ofLp 1) * La q k (x.ofLp 2 - B)) = … -/ ring_nf
  --> ⊢ √(π / (p + q)) * (-1) ^ i * La (red p q) (t + i) (0 - -z.ofLp 0) * (√(π / (p + q)) * (-1) ^ j * La (red p q) (u + j) (0 - -z.ofLp 1)) * (√(π / (p + q)) * (-1) ^ k * La (red p q) (v + k) (B - (A - z.ofLp 2))) = …
  · simp only [HG]; /-> ⊢ … = … * (La (red p q) (t + i) (z.ofLp 0) * La (red p q) (u + j) (z.ofLp 1) * La (red p q) (v + k) (z.ofLp 2 - (A - B))) -/ ring_nf
lemma lapl {f : Space → ℝ} (h : Dec f) : IntegrableOn (fun s : ℝ => ∫ x,f x*exp (-‖x‖^2*s^2)) (Set.Ioi 0) ∧ ∫ s in Set.Ioi (0:ℝ),∫ x,f x*exp (-‖x‖^2*s^2)=√π/2*∫ x,‖x‖⁻¹*f x := by
  have e (x : Space) (a : ℝ) : ∫ s in Set.Ioi (0:ℝ),a*exp (-‖x‖^2*s^2)=√π/2*(‖x‖⁻¹*a) := by
    rw [integral_const_mul,integral_gaussian_Ioi,sqrt_div pi_pos.le,sqrt_sq (norm_nonneg _)]; /-> ⊢ a * (√π / ‖x‖ / 2) = √π / 2 * (‖x‖⁻¹ * a) -/ ring
  have m := h.1
  --> m : Measurable f
  have i : Integrable (Function.uncurry fun x (s : ℝ) => f x*exp (-‖x‖^2*s^2)) (volume.prod (volume.restrict (Set.Ioi 0))) := by
    rw [integrable_prod_iff (Measurable.aestronglyMeasurable (by fun_prop))]; constructor
    --> ⊢ ∀ᵐ (x : Space), Integrable (fun y => Function.uncurry (fun x s => f x * rexp (-‖x‖ ^ 2 * s ^ 2)) (x, y)) (volume.restrict (Set.Ioi 0))
    · filter_upwards [volume.ae_ne 0] with x hx
      --> x : Space;  hx : x ≠ 0
      exact ((integrable_exp_neg_mul_sq (b:=‖x‖^2) (by positivity)).const_mul (f x)).restrict
    --> ⊢ Integrable (fun x => ∫ (y : ℝ) in Set.Ioi 0, ‖Function.uncurry (fun x s => f x * rexp (-‖x‖ ^ 2 * s ^ 2)) (x, y)‖) volume
    · simpa only [Function.uncurry,norm_mul,norm_eq_abs,abs_exp,e,abs_inv,abs_norm] using (w0 _ h).norm.const_mul (√π/2)
  refine ⟨i.integral_prod_right,?_⟩
  --> ⊢ ∫ (s : ℝ) in Set.Ioi 0, ∫ (x : Space), f x * rexp (-‖x‖ ^ 2 * s ^ 2) = √π / 2 * ∫ (x : Space), ‖x‖⁻¹ * f x
  rw [← integral_integral_swap i]; simp only [e]; /-> ⊢ ∫ (x : Space), √π / 2 * (‖x‖⁻¹ * f x) = √π / 2 * ∫ (x : Space), ‖x‖⁻¹ * f x -/ rw [integral_const_mul]
lemma subs {p : ℝ} (h : 0<p) {f g : ℝ → ℝ} (c : Continuous g) (i : IntegrableOn f (Set.Ioi 0)) (e : ∀ s>0,f s=g (s/√(p+s^2))*(p/√(p+s^2)^3)) : ∫ s in Set.Ioi 0,f s=∫ t in (0:ℝ)..1,g t := by
  have G (x) := (c.integral_hasStrictDerivAt 0 x).hasDerivAt
  --> G : ∀ (x : ℝ), HasDerivAt (fun u => ∫ (x : ℝ) in 0..u, g x) (g x) x
  have d (s : ℝ) : HasDerivAt (fun s => s/√(p+s^2)) (p/√(p+s^2)^3) s := by
    have k : 0<p+s^2 := by positivity
    refine ((hasDerivAt_id' s).fun_div (((hasDerivAt_pow 2 s).const_add p).sqrt k.ne') (by positivity)).congr_deriv ?_
    --> ⊢ (1 * √(p + s ^ 2) - s * (↑2 * s ^ (2 - 1) / (2 * √(p + s ^ 2)))) / √(p + s ^ 2) ^ 2 = p / √(p + s ^ 2) ^ 3
    norm_num; field_simp; /-> ⊢ √(p + s ^ 2) ^ 2 - s ^ 2 = p -/ linarith [sq_sqrt k.le]
  have t : Filter.Tendsto (fun s => s/√(p+s^2)) .atTop (nhds 1) := by
    have := (((Filter.tendsto_atTop_add_const_left _ p (Filter.tendsto_pow_atTop two_ne_zero)).const_div_atTop p).const_sub 1).sqrt
    --> this : Filter.Tendsto (fun x => √(1 - p / (p + x ^ 2))) Filter.atTop (nhds √(1 - 0))
    rw [sub_zero,sqrt_one] at this
    --> this : Filter.Tendsto (fun x => √(1 - p / (p + x ^ 2))) Filter.atTop (nhds 1)
    refine this.congr' ?_
    --> ⊢ (fun x => √(1 - p / (p + x ^ 2))) =ᶠ[Filter.atTop] fun s => s / √(p + s ^ 2)
    filter_upwards [Filter.eventually_gt_atTop 0] with s hs
    --> s : ℝ;  hs : 0 < s  ⊢ √(1 - p / (p + s ^ 2)) = s / √(p + s ^ 2)
    rw [one_sub_div (by positivity),add_sub_cancel_left,sqrt_div (sq_nonneg s),sqrt_sq hs.le]
  simpa using integral_Ioi_of_hasDerivAt_of_tendsto ((G _).comp 0 (d 0)).continuousAt.continuousWithinAt (fun s hs => ((G _).comp s (d s)).congr_deriv (e s hs).symm) i ((G 1).continuousAt.tendsto.comp t)
def kC (p c : ℝ) (w v : ℕ) := 2*π/p*∑ n∈range (v+1),hc v n*(-c)^(2*n-v)*(p^(w+n)*boys (w+n) (p*c^2))
def kR (p c : ℝ) (w v : ℕ) := -((w+1:ℕ):ℝ)/p^2*kC p c (w+1) v-w*kC p c (w-1) v+((4*w+2*v+3:ℕ)/(2*p)+c^2)*kC p c w v+kC p c w (v+2)/(4*p^2)+c/p*kC p c w (v+1)+(2*v:ℕ)*c*kC p c w (v-1)+(v*(v-1):ℕ)*kC p c w (v-2)
def Ker (k : ℝ → ℝ) (K : ℝ → ℝ → ℕ → ℕ → ℝ) := ∀ p>0,∀ c t u v,∫ x,k ‖x‖*HG p c t u v x=h0 t*h0 u*K p c (t/2+u/2) v
lemma kerC : Ker (·⁻¹) kC := by
  intro p h c t u v
  --> p : ℝ;  h : p > 0;  c : ℝ;  t u v : ℕ
  --> ⊢ ∫ (x : Space), (fun x => x⁻¹) ‖x‖ * HG p c t u v x = h0 t * h0 u * kC p c (t / 2 + u / 2) v
  obtain ⟨i,e⟩ := lapl (HGd h c t u v)
  --> i : IntegrableOn (fun s => ∫ (x : Space), HG p c t u v x * rexp (-‖x‖ ^ 2 * s ^ 2)) (Set.Ioi 0) volume
  --> e : ∫ (s : ℝ) in Set.Ioi 0, ∫ (x : Space), HG p c t u v x * rexp (-‖x‖ ^ 2 * s ^ 2) = √π / 2 * ∫ (x : Space), ‖x‖⁻¹ * HG p c t u v x
  rw [subs h (g:=fun τ => √π/2*(h0 t*h0 u*(2*π/p*∑ n∈range (v+1),hc v n*(-c)^(2*n-v)*(p^(t/2+u/2+n)*(τ^(2*(t/2+u/2+n))*exp (-(p*c^2)*τ^2)))))) (by fun_prop) i] at e
  --> e : ∫ (t_1 : ℝ) in 0..1, √π / 2 * (h0 t * h0 u * (2 * π / p * ∑ n ∈ range (v + 1), hc v n * (-c) ^ (2 * n - v) * (p ^ (t / 2 + u / 2 + n) * (t_1 ^ (2 * (t / 2 + u / 2 + n)) * rexp (-(p * c ^ 2) * t_1 ^ 2))))) = …
  · simp only [intervalIntegral.integral_const_mul] at e
    --> e : √π / 2 * (h0 t * h0 u * (2 * π / p * ∫ (x : ℝ) in 0..1, ∑ n ∈ range (v + 1), hc v n * (-c) ^ (2 * n - v) * (p ^ (t / 2 + u / 2 + n) * (x ^ (2 * (t / 2 + u / 2 + n)) * rexp (-(p * c ^ 2) * x ^ 2))))) = …
    rw [intervalIntegral.integral_finset_sum fun _ _ => Continuous.intervalIntegrable (by fun_prop) _ _] at e
    --> e : √π / 2 * (h0 t * h0 u * (2 * π / p * ∑ i ∈ range (v + 1), ∫ (x : ℝ) in 0..1, hc v i * (-c) ^ (2 * i - v) * (p ^ (t / 2 + u / 2 + i) * (x ^ (2 * (t / 2 + u / 2 + i)) * rexp (-(p * c ^ 2) * x ^ 2))))) = …
    simp only [intervalIntegral.integral_const_mul] at e
    exact (mul_left_cancel₀ (by positivity) e).symm
  --> ⊢ ∀ s > 0, ∫ (x : Space), HG p c t u v x * rexp (-‖x‖ ^ 2 * s ^ 2) = √π / 2 * (h0 t * h0 u * (2 * π / p * ∑ n ∈ range (v + 1), hc v n * (-c) ^ (2 * n - v) * (p ^ (t / 2 + u / 2 + n) * ((s / √(p + s ^ 2)) ^ (2 * (t / 2 + u / 2 + n)) * rexp (-(p * c ^ 2) * (s / √(p + s ^ 2)) ^ 2))))) * (p / √(p + s ^ 2) ^ 3)
  intro s hs
  --> s : ℝ;  hs : s > 0
  have a (x : Space) : exp (-‖x‖^2*s^2)=HG (s^2) 0 0 0 0 x := by simp only [HG,La0,← exp_add,nsq]; congr 1; /-> ⊢ -(x.ofLp 0 ^ 2 + x.ofLp 1 ^ 2 + x.ofLp 2 ^ 2) * s ^ 2 = -s ^ 2 * x.ofLp 0 ^ 2 + -s ^ 2 * x.ofLp 1 ^ 2 + -s ^ 2 * (x.ofLp 2 - 0) ^ 2 -/ ring
  have b := conv3 h (pow_pos hs 2) c 0 t u v 0 0 0 0
  --> b : ∫ (x : Space), HG p c t u v (0 + x) * HG (s ^ 2) 0 0 0 0 x = √(π / (p + s ^ 2)) ^ 3 * (-1) ^ (0 + 0 + 0) * HG (red p (s ^ 2)) (c - 0) (t + 0) (u + 0) (v + 0) 0
  simp only [zero_add,add_zero] at b
  --> b : ∫ (x : Space), HG p c t u v x * HG (s ^ 2) 0 0 0 0 x = √(π / (p + s ^ 2)) ^ 3 * (-1) ^ 0 * HG (red p (s ^ 2)) (c - 0) t u v 0
  have r : red p (s^2)=p*(s/√(p+s^2))^2 := by rw [div_pow,sq_sqrt (by positivity),red]; /-> ⊢ p * s ^ 2 / (p + s ^ 2) = p * (s ^ 2 / (p + s ^ 2)) -/ ring
  simp only [a]; rw [b,r,sqrt_div pi_pos.le]; generalize s/√(p+s^2)=τ
  --> τ : ℝ
  --> ⊢ (√π / √(p + s ^ 2)) ^ 3 * (-1) ^ 0 * HG (p * τ ^ 2) (c - 0) t u v 0 = √π / 2 * (h0 t * h0 u * (2 * π / p * ∑ n ∈ range (v + 1), hc v n * (-c) ^ (2 * n - v) * (p ^ (t / 2 + u / 2 + n) * (τ ^ (2 * (t / 2 + u / 2 + n)) * rexp (-(p * c ^ 2) * τ ^ 2))))) * (p / √(p + s ^ 2) ^ 3)
  simp only [HG,PiLp.zero_apply,Laz,sub_zero,zero_sub]
  --> ⊢ (√π / √(p + s ^ 2)) ^ 3 * (-1) ^ 0 * (h0 t * (p * τ ^ 2) ^ (t / 2) * (h0 u * (p * τ ^ 2) ^ (u / 2)) * La (p * τ ^ 2) v (-c)) = …
  rw [Lah _ _ v (v+1) (by omega),div_pow,pow_succ √π,sq_sqrt pi_pos.le]
  --> ⊢ π * √π / √(p + s ^ 2) ^ 3 * (-1) ^ 0 * (… * ∑ n ∈ range (v + 1), hc v n * (-c) ^ (2 * n - v) * ((p * τ ^ 2) ^ n * rexp (-(p * τ ^ 2) * (-c) ^ 2))) = …
  simp only [mul_sum,sum_mul]; refine sum_congr rfl fun n _ => ?_
  --> n : ℕ;  x✝ : n ∈ range (v + 1)
  --> ⊢ … * (… * (hc v n * (-c) ^ (2 * n - v) * …)) = √π / 2 * (h0 t * h0 u * (2 * π / p * (hc v n * (-c) ^ (2 * n - v) * …))) * (p / √(p + s ^ 2) ^ 3)
  rw [show -(p*τ^2)*(-c)^2= -(p*c^2)*τ^2 by ring]; generalize exp _=E; field_simp; /-> E : ℝ  ⊢ h0 t * (p * τ ^ 2) ^ (t / 2) * h0 u * (p * τ ^ 2) ^ (u / 2) * hc v n * (-c) ^ (2 * n - v) * (p * τ ^ 2) ^ n * E = h0 t * h0 u * hc v n * (-c) ^ (2 * n - v) * E * p ^ (t / 2 + u / 2 + n) * τ ^ (2 * (t / 2 + u / 2 + n)) -/ ring
lemma LaXX {p} (h : 0<p) (t x) : x^2*La p t x=1/(4*p^2)*La p (t+2) x+(2*t+1)/(2*p)*La p t x+(t*(t-1):ℕ)*La p (t-2) x := by
  rcases t with _|t
  --> ⊢ x ^ 2 * La p 0 x = 1 / (4 * p ^ 2) * La p (0 + 2) x + (2 * ↑0 + 1) / (2 * p) * La p 0 x + ↑(0 * (0 - 1)) * La p (0 - 2) x
  · simp [LaS]; field_simp; /-> ⊢ x ^ 2 * La p 0 x * p * 4 * 2 = La p 0 x * (2 ^ 2 * (x ^ 2 * p * 2 - 1) + 4) -/ ring
  --> ⊢ x ^ 2 * La p (t + 1) x = 1 / (4 * p ^ 2) * La p (t + 1 + 2) x + (2 * ↑(t + 1) + 1) / (2 * p) * La p (t + 1) x + ↑((t + 1) * (t + 1 - 1)) * La p (t + 1 - 2) x
  · simp [LaS]; field_simp; /-> ⊢ x ^ 2 * 2 * p * (x * La p t x - ↑t * La p (t - 1) x) * 4 = 2 ^ 2 * (x * (x * 2 * p * (x * La p t x - ↑t * La p (t - 1) x) - La p t x * (↑t + 1)) - (x * La p t x - ↑t * La p (t - 1) x) * (↑t + 2)) + (x * La p t x - ↑t * La p (t - 1) x) * 4 * (2 * (↑t + 1) + 1) + ↑t * La p (t - 1) x * 4 * (↑t + 1) -/ ring
lemma kerR : Ker (fun r => r) kR := by
  intro p h c t u v
  --> p : ℝ;  h : p > 0;  c : ℝ;  t u v : ℕ
  --> ⊢ ∫ (x : Space), (fun r => r) ‖x‖ * HG p c t u v x = h0 t * h0 u * kR p c (t / 2 + u / 2) v
  have H (t u v) : HI (fun x => ‖x‖⁻¹*HG p c t u v x) _ := ⟨w0 _ (HGd h c t u v),kerC p h c t u v⟩
  --> H : ∀ (t u v : ℕ), HI (fun x => ‖x‖⁻¹ * HG p c t u v x) (h0 t * h0 u * kC p c (t / 2 + u / 2) v)
  have A := (((((H (t+2) u v).add (H t (u+2) v)).add (H t u (v+2))).cm (1/(4*p^2))).add ((H t u v).cm ((2*t+2*u+2*v+3)/(2*p)+c^2))).add (((((H (t-2) u v).cm (t*(t-1):ℕ)).add ((H t (u-2) v).cm (u*(u-1):ℕ))).add ((H t u (v-2)).cm (v*(v-1):ℕ))).add (((H t u (v+1)).cm (c/p)).add ((H t u (v-1)).cm (2*v*c))))
  refine (A.cg fun x => ?_).2.trans ?_
  --> x : Space  ⊢ (long)
  · have : ‖x‖=‖x‖⁻¹*‖x‖^2 := by by_cases e : ‖x‖=0; simp [e]; /-> e : ¬‖x‖ = 0 -/ field_simp
    rw [nsq] at this; simp only [HG]
    --> this : ‖x‖ = ‖x‖⁻¹ * (x.ofLp 0 ^ 2 + x.ofLp 1 ^ 2 + x.ofLp 2 ^ 2)  ⊢ (long)
    linear_combination -this*La p t (x 0)*La p u (x 1)*La p v (x 2-c)-‖x‖⁻¹*(LaXX h t (x 0)*La p u (x 1)*La p v (x 2-c)+La p t (x 0)*LaXX h u (x 1)*La p v (x 2-c)+La p t (x 0)*La p u (x 1)*(LaXX h v (x 2-c)+2*c*LaX h v (x 2-c)))
  clear A H
  have a (t : ℕ) : h0 t*t=h0 t*(2*(t/2:ℕ)) := by
    obtain ⟨k,rfl|rfl⟩ := t.even_or_odd' <;> simp [h0o]
  have b (t w : ℕ) : (t*(t-1):ℕ)*h0 (t-2)*kC p c ((t-2)/2+w) v= -t/2*h0 t*kC p c (t/2+w-1) v := by
    rcases t with _|_|t; simp; /-> ⊢ ↑((0 + 1) * (0 + 1 - 1)) * h0 (0 + 1 - 2) * kC p c ((0 + 1 - 2) / 2 + w) v = -↑(0 + 1) / 2 * h0 (0 + 1) * kC p c ((0 + 1) / 2 + w - 1) v -/ simp [h0S]
    --> ⊢ ↑((t + 1 + 1) * (t + 1 + 1 - 1)) * h0 (t + 1 + 1 - 2) * kC p c ((t + 1 + 1 - 2) / 2 + w) v = -↑(t + 1 + 1) / 2 * h0 (t + 1 + 1) * kC p c ((t + 1 + 1) / 2 + w - 1) v
    rw [show (t+1+1)/2+w-1=t/2+w by omega,h0S,show t+1+1-2=t from rfl]; push_cast; /-> ⊢ (↑t + 1 + 1) * (↑t + 1) * h0 t * kC p c (t / 2 + w) v = -(↑t + 1 + 1) / 2 * (-2 * (↑t + 1) * h0 t) * kC p c (t / 2 + w) v -/ ring
  have b2 := b u (t/2); rw [add_comm _ (t/2),add_comm _ (t/2)] at b2
  --> b2 : ↑(u * (u - 1)) * h0 (u - 2) * kC p c (t / 2 + (u - 2) / 2) v = -↑u / 2 * h0 u * kC p c (t / 2 + u / 2 - 1) v
  --> ⊢ (long)
  rw [show (t+2)/2+u/2=t/2+u/2+1 by omega,show t/2+(u+2)/2=t/2+u/2+1 by omega,h0S (t+1),h0S (u+1),kR]
  linear_combination (norm:=(push_cast;ring)) b t (u/2)*h0 u+b2*h0 t+(a t*h0 u+a u*h0 t)*(kC p c (t/2+u/2) v/p-kC p c (t/2+u/2+1) v/(2*p^2)-kC p c (t/2+u/2-1) v/2)
lemma ker2 {k K} (hk : Ker k K) (w : Wt fun x : Space×Space => k ‖x.1-x.2‖) {p q} (hp : 0<p) (hq : 0<q) (A B t u v i j l) :
    ∫ x : Space×Space,k ‖x.1-x.2‖*(HG p A t u v x.1*HG q B i j l x.2)=√(π/(p+q))^3*(hh (t+i) (u+j) (i+j+l)*K (red p q) (A-B) ((t+i)/2+(u+j)/2) (v+l)) := by
  have I := w _ ((HGd hp A t u v).ten (HGd hq B i j l))
  --> I : Integrable (fun x => (fun x => k ‖x.1 - x.2‖) x * (HG p A t u v x.1 * HG q B i j l x.2)) volume
  have m := measurePreserving_add_prod (volume : Measure Space) volume
  --> m : MeasurePreserving (fun z => (z.1 + z.2, z.2)) (volume.prod volume) (volume.prod volume)
  have J := m.integrable_comp_of_integrable I
  --> J : Integrable ((fun x => (fun x => k ‖x.1 - x.2‖) x * (HG p A t u v x.1 * HG q B i j l x.2)) ∘ fun z => (z.1 + z.2, z.2)) (volume.prod volume)
  rw [Measure.volume_eq_prod,← m.map_eq,integral_map m.measurable.aemeasurable (by rw [m.map_eq]; /-> ⊢ AEStronglyMeasurable (fun x => k ‖x.1 - x.2‖ * (HG p A t u v x.1 * HG q B i j l x.2)) (volume.prod volume) -/ exact I.1)]
  --> ⊢ ∫ (x : Space × Space), k ‖(x.1 + x.2, x.2).1 - (x.1 + x.2, x.2).2‖ * (HG p A t u v (x.1 + x.2, x.2).1 * HG q B i j l (x.1 + x.2, x.2).2) ∂volume.prod volume = …
  refine (integral_prod _ J).trans ?_
  --> ⊢ ∫ (x : Space) (y : Space), ((fun x => (fun x => k ‖x.1 - x.2‖) x * (HG p A t u v x.1 * HG q B i j l x.2)) ∘ fun z => (z.1 + z.2, z.2)) (x, y) = …
  simp only [Function.comp,add_sub_cancel_right,integral_const_mul,conv3 hp hq]
  --> ⊢ ∫ (x : Space), k ‖x‖ * (√(π / (p + q)) ^ 3 * (-1) ^ (i + j + l) * HG (red p q) (A - B) (t + i) (u + j) (v + l) x) = …
  simp only [mul_left_comm (k _),integral_const_mul]
  --> ⊢ … * ∫ (a : Space), k ‖a‖ * HG (red p q) (A - B) (t + i) (u + j) (v + l) a = …
  rw [hk _ (by unfold red; positivity),hh]; /-> ⊢ … * (h0 (t + i) * h0 (u + j) * …) = √(π / (p + q)) ^ 3 * (h0 (t + i) * h0 (u + j) * (-1) ^ (i + j + l) * K (red p q) (A - B) ((t + i) / 2 + (u + j) / 2) (v + l)) -/ ring
end

noncomputable section
open MeasureTheory Finset Real
set_option maxHeartbeats 200000
open Numerics
def fa1 (h : Facts) := h.1
def fa2 (h : Facts) := h.2.1
def fa3 (h : Facts) := h.2.2.1
def fa4 (h : Facts) := h.2.2.2.1
def fa5 (h : Facts) := h.2.2.2.2.1
def fa6 (h : Facts) := h.2.2.2.2.2.1
def fa7 (h : Facts) := h.2.2.2.2.2.2.1
def fa8 (h : Facts) := h.2.2.2.2.2.2.2.1
def fa9 (h : Facts) := h.2.2.2.2.2.2.2.2.1
def fa10 (h : Facts) := h.2.2.2.2.2.2.2.2.2.1
def fa11 (h : Facts) := h.2.2.2.2.2.2.2.2.2.2.1
def fa12 (h : Facts) := h.2.2.2.2.2.2.2.2.2.2.2.1
def fa13 (h : Facts) := h.2.2.2.2.2.2.2.2.2.2.2.2.1
def fa14 (h : Facts) := h.2.2.2.2.2.2.2.2.2.2.2.2.2.1
def fa15 (h : Facts) := h.2.2.2.2.2.2.2.2.2.2.2.2.2.2.1
def fa16 (h : Facts) := h.2.2.2.2.2.2.2.2.2.2.2.2.2.2.2.1
def fa17 (h : Facts) := h.2.2.2.2.2.2.2.2.2.2.2.2.2.2.2.2.1
def fa18 (h : Facts) := h.2.2.2.2.2.2.2.2.2.2.2.2.2.2.2.2.2.1
def fa19 (h : Facts) := h.2.2.2.2.2.2.2.2.2.2.2.2.2.2.2.2.2.2.1
def fa20 (h : Facts) := h.2.2.2.2.2.2.2.2.2.2.2.2.2.2.2.2.2.2.2.1
macro "sc " i:ident h:ident : tactic => `(tactic| (refine Finset.sum_congr rfl fun $i $h => ?_; try rw [Finset.mem_range] at $h:ident))
lemma estep {p} (h : 0<p) (E F : ℕ → ℝ) (a b c x : ℝ) (N) (z : ∀ t,N≤t → E t=0) :
    ∑ t∈range (N+1),2*a*((if t=0 then 0 else E (t-1))/(2*p)+b*E t+(t+1:ℕ)*E (t+1)-c*F t)*La p t x=2*a*((x+b)*∑ t∈range (N+1),E t*La p t x-c*∑ t∈range (N+1),F t*La p t x) := by
  have this (n:ℕ) : ∑ t∈range (n+1),2*a*((if t=0 then 0 else E (t-1))/(2*p)+b*E t+(t+1:ℕ)*E (t+1)-c*F t)*La p t x=2*a*((x+b)*∑ t∈range (n+1),E t*La p t x-c*∑ t∈range (n+1),F t*La p t x+(n+1)*E (n+1)*La p n x-E n*La p (n+1) x/(2*p)) := by
    induction n with
    --> ⊢ ∑ t ∈ range (0 + 1), … = 2 * a * ((x + b) * ∑ t ∈ range (0 + 1), E t * La p t x - c * ∑ t ∈ range (0 + 1), F t * La p t x + (↑0 + 1) * E (0 + 1) * La p 0 x - E 0 * La p (0 + 1) x / (2 * p))
    | zero => simp [LaS]; field_simp; /-> ⊢ a * (b * E 0 + E 1 - c * F 0) * La p 0 x = a * La p 0 x * (E 0 * (x + b) - c * F 0 + E 1 - E 0 * x) -/ ring
    | succ n i =>
      --> i : ∑ t ∈ range (n + 1), 2 * a * ((if t = 0 then 0 else E (t - 1)) / (2 * p) + b * E t + ↑(t + 1) * E (t + 1) - c * F t) * La p t x = 2 * a * ((x + b) * ∑ t ∈ range (n + 1), E t * La p t x - c * ∑ t ∈ range (n + 1), F t * La p t x + (↑n + 1) * E (n + 1) * La p n x - E n * La p (n + 1) x / (2 * p))
      --> ⊢ ∑ t ∈ range (n + 1 + 1), … = 2 * a * ((x + b) * ∑ t ∈ range (n + 1 + 1), E t * La p t x - c * ∑ t ∈ range (n + 1 + 1), F t * La p t x + (↑(n + 1) + 1) * E (n + 1 + 1) * La p (n + 1) x - E (n + 1) * La p (n + 1 + 1) x / (2 * p))
      have := LaX h (n+1) x
      --> this : x * La p (n + 1) x = La p (n + 1 + 1) x / (2 * p) + ↑(n + 1) * La p (n + 1 - 1) x
      simp only [sum_range_succ _ (n+1)]; rw [i,if_neg n.succ_ne_zero]; push_cast at this ⊢; /-> this : x * La p (n + 1) x = La p (n + 1 + 1) x / (2 * p) + (↑n + 1) * La p n x  ⊢ (long) -/ linear_combination -2*a*E (n+1)*this
  rw [this,z N le_rfl,z (N+1) (by omega)]; /-> ⊢ 2 * a * (… - … + (↑N + 1) * 0 * La p N x - 0 * La p (N + 1) x / (2 * p)) = 2 * a * ((x + b) * ∑ t ∈ range (N + 1), E t * La p t x - c * ∑ t ∈ range (N + 1), F t * La p t x) -/ ring
lemma EEz {d a b i j t} (h : i+j<t) : EE d a b i j t=0 := by rw [EE,if_pos h]
lemma EEp {a b} (h : 0<pe a b) (d : ℕ) (x i j N) (hN : i+j<N) : La (al a) i (x-d*ce a)*La (al b) j (x-d*ce b)=∑ t∈range N,EE d a b i j t*La (pe a b) t (x-d*pc a b) := by
  induction i using ind2 generalizing N with
  | s i A B =>
    --> A : ∀ (N : ℕ), i + j < N → La (al a) i (x - ↑d * ce a) * La (al b) j (x - ↑d * ce b) = ∑ t ∈ range N, EE d a b i j t * La (pe a b) t (x - ↑d * pc a b)
    --> B : ∀ (N : ℕ), i - 1 + j < N → La (al a) (i - 1) (x - ↑d * ce a) * La (al b) j (x - ↑d * ce b) = ∑ t ∈ range N, EE d a b (i - 1) j t * La (pe a b) t (x - ↑d * pc a b)
    --> hN : i + 1 + j < N
    --> ⊢ La (al a) (i + 1) (x - ↑d * ce a) * La (al b) j (x - ↑d * ce b) = ∑ t ∈ range N, EE d a b (i + 1) j t * La (pe a b) t (x - ↑d * pc a b)
    rcases N with _|N; /-> hN : i + 1 + j < 0  ⊢ … = ∑ t ∈ range 0, … -/ omega
    --> hN : i + 1 + j < N + 1  ⊢ … = ∑ t ∈ range (N + 1), …
    have := estep h (EE d a b i j) (EE d a b (i-1) j) (al a) (d*(pc a b-ce a)) i (x-d*pc a b) N fun t _ => EEz (by omega)
    rw [← A _ (by omega),← B _ (by omega)] at this
    --> this : ∑ t ∈ range (N + 1), 2 * al a * ((if t = 0 then 0 else EE d a b i j (t - 1)) / (2 * pe a b) + ↑d * (pc a b - ce a) * EE d a b i j t + ↑(t + 1) * EE d a b i j (t + 1) - ↑i * EE d a b (i - 1) j t) * La (pe a b) t (x - ↑d * pc a b) = 2 * al a * ((x - ↑d * pc a b + ↑d * (pc a b - ce a)) * (La (al a) i (x - ↑d * ce a) * La (al b) j (x - ↑d * ce b)) - ↑i * (La (al a) (i - 1) (x - ↑d * ce a) * La (al b) j (x - ↑d * ce b)))
    refine Eq.trans (by rw [LaS]; ring) (this.symm.trans ?_)
    --> ⊢ ∑ t ∈ range (N + 1), 2 * al a * ((if t = 0 then 0 else EE d a b i j (t - 1)) / (2 * pe a b) + ↑d * (pc a b - ce a) * EE d a b i j t + ↑(t + 1) * EE d a b i j (t + 1) - ↑i * EE d a b (i - 1) j t) * La (pe a b) t (x - ↑d * pc a b) = …
    sc t ht; congr 1; symm; rw [EE]; split
    --> t : ℕ;  ht : t < N + 1;  h✝ : i + 1 + j < t
    --> ⊢ 0 = 2 * al a * ((if t = 0 then 0 else EE d a b i j (t - 1)) / (2 * pe a b) + ↑d * (pc a b - ce a) * EE d a b i j t + ↑(t + 1) * EE d a b i j (t + 1) - ↑i * EE d a b (i - 1) j t)
    · simp (disch:=omega) [EEz]
    --> t : ℕ;  ht : t < N + 1;  h✝ : ¬i + 1 + j < t  ⊢ (long)
    · simp
  | z =>
  --> hN : 0 + j < N
  --> ⊢ La (al a) 0 (x - ↑d * ce a) * La (al b) j (x - ↑d * ce b) = ∑ t ∈ range N, EE d a b 0 j t * La (pe a b) t (x - ↑d * pc a b)
  induction j using ind2 generalizing N with
  | s j A B =>
    --> A : ∀ (N : ℕ), 0 + j < N → La (al a) 0 (x - ↑d * ce a) * La (al b) j (x - ↑d * ce b) = ∑ t ∈ range N, EE d a b 0 j t * La (pe a b) t (x - ↑d * pc a b)
    --> B : ∀ (N : ℕ), 0 + (j - 1) < N → La (al a) 0 (x - ↑d * ce a) * La (al b) (j - 1) (x - ↑d * ce b) = ∑ t ∈ range N, EE d a b 0 (j - 1) t * La (pe a b) t (x - ↑d * pc a b)
    --> hN : 0 + (j + 1) < N
    --> ⊢ La (al a) 0 (x - ↑d * ce a) * La (al b) (j + 1) (x - ↑d * ce b) = ∑ t ∈ range N, EE d a b 0 (j + 1) t * La (pe a b) t (x - ↑d * pc a b)
    rcases N with _|N; /-> hN : 0 + (j + 1) < 0  ⊢ … = ∑ t ∈ range 0, … -/ omega
    --> hN : 0 + (j + 1) < N + 1  ⊢ … = ∑ t ∈ range (N + 1), …
    have := estep h (EE d a b 0 j) (EE d a b 0 (j-1)) (al b) (d*(pc a b-ce b)) j (x-d*pc a b) N fun t _ => EEz (by omega)
    rw [← A _ (by omega),← B _ (by omega)] at this
    --> this : ∑ t ∈ range (N + 1), 2 * al b * ((if t = 0 then 0 else EE d a b 0 j (t - 1)) / (2 * pe a b) + ↑d * (pc a b - ce b) * EE d a b 0 j t + ↑(t + 1) * EE d a b 0 j (t + 1) - ↑j * EE d a b 0 (j - 1) t) * La (pe a b) t (x - ↑d * pc a b) = 2 * al b * ((x - ↑d * pc a b + ↑d * (pc a b - ce b)) * (La (al a) 0 (x - ↑d * ce a) * La (al b) j (x - ↑d * ce b)) - ↑j * (La (al a) 0 (x - ↑d * ce a) * La (al b) (j - 1) (x - ↑d * ce b)))
    refine Eq.trans (by rw [LaS]; ring) (this.symm.trans ?_)
    --> ⊢ ∑ t ∈ range (N + 1), 2 * al b * ((if t = 0 then 0 else EE d a b 0 j (t - 1)) / (2 * pe a b) + ↑d * (pc a b - ce b) * EE d a b 0 j t + ↑(t + 1) * EE d a b 0 j (t + 1) - ↑j * EE d a b 0 (j - 1) t) * La (pe a b) t (x - ↑d * pc a b) = …
    sc t ht; congr 1; symm; rw [EE]; split
    --> t : ℕ;  ht : t < N + 1;  h✝ : 0 + (j + 1) < t
    --> ⊢ 0 = 2 * al b * ((if t = 0 then 0 else EE d a b 0 j (t - 1)) / (2 * pe a b) + ↑d * (pc a b - ce b) * EE d a b 0 j t + ↑(t + 1) * EE d a b 0 j (t + 1) - ↑j * EE d a b 0 (j - 1) t)
    · simp (disch:=omega) [EEz]
    --> t : ℕ;  ht : t < N + 1;  h✝ : ¬0 + (j + 1) < t  ⊢ (long)
    · simp
  | z =>
    --> hN : 0 + 0 < N
    --> ⊢ La (al a) 0 (x - ↑d * ce a) * La (al b) 0 (x - ↑d * ce b) = ∑ t ∈ range N, EE d a b 0 0 t * La (pe a b) t (x - ↑d * pc a b)
    rw [sum_eq_single_of_mem 0 (mem_range.2 hN) fun t _ _ => by rw [EEz (by omega),zero_mul],EE]
    simp only [add_zero,lt_irrefl,if_true,if_false,La0,← exp_add,pc,red,pe] at h ⊢
    --> h : 0 < al a + al b
    --> ⊢ rexp (-al a * (x - ↑d * ce a) ^ 2 + -al b * (x - ↑d * ce b) ^ 2) = rexp (-(al a * al b / (al a + al b)) * (↑d * (ce a - ce b)) ^ 2 + -(al a + al b) * (x - ↑d * ((al a * ce a + al b * ce b) / (al a + al b))) ^ 2)
    congr 1; field_simp; /-> ⊢ (-(al a * (x - ↑d * ce a) ^ 2) + -(al b * (x - ↑d * ce b) ^ 2)) * (al a + al b) = -(al a * ↑d ^ 2 * al b * (ce a - ce b) ^ 2) + -(x * (al a + al b) - ↑d * (al a * ce a + al b * ce b)) ^ 2 -/ ring
lemma HGp {a b} (h : 0<pe a b) (x) {i j k l m n T U V} (h1 : i+l<T) (h2 : j+m<U) (h3 : k+n<V) : HG (al a) (ce a) i j k x*HG (al b) (ce b) l m n x=∑ t∈range T,EE 0 a b i l t*∑ u∈range U,EE 0 a b j m u*∑ v∈range V,EE 1 a b k n v*HG (pe a b) (pc a b) t u v x := by
  have := congrArg₂ (·*·) (EEp h 0 (x 0) _ _ _ h1) (congrArg₂ (·*·) (EEp h 0 (x 1) _ _ _ h2) (EEp h 1 (x 2) _ _ _ h3))
  simp only [Nat.cast_zero,Nat.cast_one,zero_mul,one_mul,sub_zero,sum_mul] at this
  --> this : La (al a) i (x.ofLp 0) * La (al b) l (x.ofLp 0) * (La (al a) j (x.ofLp 1) * La (al b) m (x.ofLp 1) * (La (al a) k (x.ofLp 2 - ce a) * La (al b) n (x.ofLp 2 - ce b))) = ∑ i_1 ∈ range T, EE 0 a b i l i_1 * La (pe a b) i_1 (x.ofLp 0) * ∑ i ∈ range U, EE 0 a b j m i * La (pe a b) i (x.ofLp 1) * ∑ x_1 ∈ range V, EE 1 a b k n x_1 * La (pe a b) x_1 (x.ofLp 2 - pc a b)
  refine Eq.trans (by unfold HG; ring) (this.trans ?_)
  --> ⊢ ∑ i_1 ∈ range T, EE 0 a b i l i_1 * La (pe a b) i_1 (x.ofLp 0) * ∑ i ∈ range U, EE 0 a b j m i * La (pe a b) i (x.ofLp 1) * ∑ x_1 ∈ range V, EE 1 a b k n x_1 * La (pe a b) x_1 (x.ofLp 2 - pc a b) = …
  simp only [mul_sum,HG]; sc t h; sc u h; sc v h; /-> t : ℕ;  h✝¹ : t < T;  u : ℕ;  h✝ : u < U;  v : ℕ;  h : v < V  ⊢ EE 0 a b i l t * La (pe a b) t (x.ofLp 0) * (EE 0 a b j m u * La (pe a b) u (x.ofLp 1) * (EE 1 a b k n v * La (pe a b) v (x.ofLp 2 - pc a b))) = EE 0 a b i l t * (EE 0 a b j m u * (EE 1 a b k n v * (La (pe a b) t (x.ofLp 0) * La (pe a b) u (x.ofLp 1) * La (pe a b) v (x.ofLp 2 - pc a b)))) -/ ring
lemma HGo {a b} (ha : 0<al a) (hb : 0<al b) (i j k l m n) : ∫ x,HG (al a) (ce a) i j k x*HG (al b) (ce b) l m n x=EE 0 a b i l 0*EE 0 a b j m 0*EE 1 a b k n 0*√(π/pe a b)^3 := by
  have h : 0<pe a b := add_pos ha hb
  let f (d i j : ℕ) (x : ℝ) := La (al a) i (x-d*ce a)*La (al b) j (x-d*ce b)
  have e (d i j) : ∫ x,f d i j x=EE d a b i j 0*√(π/pe a b) := by
    have z (t) : ∫ x,La (pe a b) (t+1) x=0 := by
      simpa [integral_neg] using integral_eq_zero_of_hasDerivAt_of_integrable (LaD _ t) (Lad h _).neg.int (Lad h _).int
    simp only [f,EEp h d _ i j (i+j+1) (by omega)]
    --> ⊢ ∫ (x : ℝ), ∑ t ∈ range (i + j + 1), EE d a b i j t * La (pe a b) t (x - ↑d * pc a b) = EE d a b i j 0 * √(π / pe a b)
    rw [integral_finset_sum _ fun t _ => ((Lad h t).int.comp_sub_right _).const_mul _]
    --> ⊢ ∑ i_1 ∈ range (i + j + 1), ∫ (a_1 : ℝ), EE d a b i j i_1 * La (pe a b) i_1 (a_1 - ↑d * pc a b) = EE d a b i j 0 * √(π / pe a b)
    simp only [integral_const_mul,integral_sub_right_eq_self]; simp only [sum_range_succ',z,La0,integral_gaussian]; /-> ⊢ ∑ x ∈ range (i + j), EE d a b i j (x + 1) * 0 + EE d a b i j 0 * √(π / pe a b) = EE d a b i j 0 * √(π / pe a b) -/ simp
  have := int3 (f 0 i l) (f 0 j m) (f 1 k n)
  --> this : ∫ (x : Space), f 0 i l (x.ofLp 0) * f 0 j m (x.ofLp 1) * f 1 k n (x.ofLp 2) = ((∫ (x : ℝ), f 0 i l x) * ∫ (x : ℝ), f 0 j m x) * ∫ (x : ℝ), f 1 k n x
  simp only [e] at this
  --> this : … = EE 0 a b i l 0 * √(π / pe a b) * (EE 0 a b j m 0 * √(π / pe a b)) * (EE 1 a b k n 0 * √(π / pe a b))
  refine Eq.trans ?_ (this.trans (by ring))
  --> ⊢ … = ∫ (x : Space), f 0 i l (x.ofLp 0) * f 0 j m (x.ofLp 1) * f 1 k n (x.ofLp 2)
  congr 1; ext x; simp [f,HG]; /-> x : Space  ⊢ La (al a) i (x.ofLp 0) * La (al a) j (x.ofLp 1) * La (al a) k (x.ofLp 2 - ce a) * (La (al b) l (x.ofLp 0) * La (al b) m (x.ofLp 1) * La (al b) n (x.ofLp 2 - ce b)) = La (al a) i (x.ofLp 0) * La (al b) l (x.ofLp 0) * (La (al a) j (x.ofLp 1) * La (al b) m (x.ofLp 1)) * (La (al a) k (x.ofLp 2 - ce a) * La (al b) n (x.ofLp 2 - ce b)) -/ ring
def hg (p c : ℝ) (t u v : ℕ) : DS Space := ⟨HG (if 0<p then p else 1) c t u v,HGd (by split_ifs <;> positivity) _ _ _ _⟩
lemma hgv {p} (h : 0<p) (c t u v) : (hg p c t u v).1=HG p c t u v := by simp [hg,h]
def aD (a i j k : ℕ) := ∑ m∈range (nt a),tc a m•hg (al (sh a)) (ce (sh a)) (ti a m+i) (tj a m+j) (tk a m+k)
def ao (a) := aD a 0 0 0
lemma dsv {X : Type} [NormedAddCommGroup X] [MeasureSpace X] {ι : Type} (s : Finset ι) (c : ι → ℝ) (f : ι → DS X) (x) : (∑ i∈s,c i•f i).1 x=∑ i∈s,c i*(f i).1 x := by simp
lemma bil {M ι κ : Type} [AddCommGroup M] [Module ℝ M] (B : M →ₗ[ℝ] M →ₗ[ℝ] ℝ) (s : Finset ι) (t : Finset κ) (a : ι → ℝ) (b : κ → ℝ) (f : ι → M) (g : κ → M) : B (∑ i∈s,a i•f i) (∑ j∈t,b j•g j)=∑ i∈s,a i*∑ j∈t,b j*B (f i) (g j) := by
  rw [B.map_sum₂]; sc i h; rw [B.map_smul₂]; simp
lemma aDd (a i j k) (e : Fin 3) (x) : LD e (aD a i j k).1 (-(aD a (i+if e=0 then 1 else 0) (j+if e=1 then 1 else 0) (k+if e=2 then 1 else 0)).1 x) x := by
  simp only [LD,aD,dsv,← sum_neg_distrib,← mul_neg]
  --> ⊢ HasDerivAt (fun t => ∑ i_1 ∈ range (nt a), tc a i_1 * ↑(hg (al (sh a)) (ce (sh a)) (ti a i_1 + i) (tj a i_1 + j) (tk a i_1 + k)) (x + t • ek e)) (∑ x_1 ∈ range (nt a), tc a x_1 * -↑(hg (al (sh a)) (ce (sh a)) (ti a x_1 + (i + if e = 0 then 1 else 0)) (tj a x_1 + (j + if e = 1 then 1 else 0)) (tk a x_1 + (k + if e = 2 then 1 else 0))) x) 0
  refine HasDerivAt.fun_sum fun m _ => HasDerivAt.const_mul _ ?_
  --> m : ℕ;  x✝ : m ∈ range (nt a)
  --> ⊢ HasDerivAt (fun t => ↑(hg (al (sh a)) (ce (sh a)) (ti a m + i) (tj a m + j) (tk a m + k)) (x + t • ek e)) (-↑(hg (al (sh a)) (ce (sh a)) (ti a m + (i + if e = 0 then 1 else 0)) (tj a m + (j + if e = 1 then 1 else 0)) (tk a m + (k + if e = 2 then 1 else 0))) x) 0
  simp only [hg]; generalize (if 0<al (sh a) then al (sh a) else 1)=p
  --> p : ℝ
  --> ⊢ HasDerivAt (fun t => HG p (ce (sh a)) (ti a m + i) (tj a m + j) (tk a m + k) (x + t • ek e)) (-HG p (ce (sh a)) … … … x) 0
  have d (t l) (c : ℝ) := (LaD p t _).comp (0:ℝ) ((((hasDerivAt_id' (0:ℝ)).mul_const (ek e l)).const_add (x l)).sub_const c)
  --> d : ∀ (t : ℕ) (l : Fin 3) (c : ℝ), HasDerivAt (La p t ∘ fun x_1 => x.ofLp l + x_1 * (ek e).ofLp l - c) (-La p (t + 1) (x.ofLp l + 0 * (ek e).ofLp l - c) * (1 * (ek e).ofLp l)) 0
  have := ((d (ti a m+i) 0 0).fun_mul (d (tj a m+j) 1 0)).fun_mul (d (tk a m+k) 2 (ce (sh a)))
  fin_cases e <;> simpa [HG,ek,add_assoc] using this
def lao (a) := ∑ e∈range 3,aD a (two e 0) (two e 1) (two e 2)
def nuc (z : ℕ) : Space := !₂[0,0,zn z]
def ten : DS Space →ₗ[ℝ] DS Space →ₗ[ℝ] DS (Space×Space) := by
  refine LinearMap.mk₂ ℝ (fun f g => ⟨_,(dec f).ten (dec g)⟩) ?_ ?_ ?_ ?_ <;> intros <;> ext <;> simp <;> ring
@[simp] lemma tenv (f g x) : (ten f g).1 x=f.1 x.1*g.1 x.2 := rfl
def TF {k : ℝ → ℝ} (w : Wt fun x : Space×Space => k ‖x.1-x.2‖) (a b c d : DS Space) := BF w (ten a c) (ten b d)
section
variable {k : ℝ → ℝ} (w : Wt fun x : Space×Space => k ‖x.1-x.2‖)
lemma TF1 (a b c d) : TF w a b c d=TF w b a c d := by simp only [TF,BF_ap,tenv]; congr 1; ext x; /-> x : Space × Space  ⊢ k ‖x.1 - x.2‖ * (↑a x.1 * ↑c x.2 * (↑b x.1 * ↑d x.2)) = k ‖x.1 - x.2‖ * (↑b x.1 * ↑c x.2 * (↑a x.1 * ↑d x.2)) -/ ring
lemma TF2 (a b c d) : TF w a b c d=TF w c d a b := by
  simp only [TF,BF_ap,tenv]; rw [Measure.volume_eq_prod,← integral_prod_swap]; congr 1; ext x; simp only [Prod.swap]; rw [norm_sub_rev]; /-> x : Space × Space  ⊢ k ‖x.1 - x.2‖ * (↑a x.2 * ↑c x.1 * (↑b x.2 * ↑d x.1)) = k ‖x.1 - x.2‖ * (↑c x.1 * ↑a x.2 * (↑d x.1 * ↑b x.2)) -/ ring
lemma TFs (s t : Finset ℕ) (a b : ℕ → ℝ) (f g : ℕ → DS Space) (c d) : TF w (∑ i∈s,a i•f i) (∑ j∈t,b j•g j) c d=∑ i∈s,a i*∑ j∈t,b j*TF w (f i) (g j) c d :=
  bil ((BF w).compl₁₂ (ten.flip c) (ten.flip d)) s t a b f g
end
lemma loop (D F : ℕ → ℕ → ℕ → ℝ) {a b n} (hn : n≤9) (h : ∀ t<9,∀ u<9,∀ v<9,(t%2=a ∧ u%2=b ∧ t+u+v<n) ∨ D t u v=0) :
    (∑ t∈range n,if t%2=a then ∑ u∈range (n-t),if u%2=b then ∑ v∈range (n-t-u),D t u v*F t u v else 0 else 0)=∑ t∈range 9,∑ u∈range 9,∑ v∈range 9,D t u v*F t u v := by
  simp only [← sum_filter,sum_sigma']
  --> ⊢ ∑ x ∈ {a_1 ∈ range n | a_1 % 2 = a}.sigma fun a => {a ∈ range (n - a) | a % 2 = b}.sigma fun a_1 => range (n - a - a_1), D x.fst x.snd.fst x.snd.snd * F x.fst x.snd.fst x.snd.snd = ∑ x ∈ (range 9).sigma fun a => (range 9).sigma fun a => range 9, D x.fst x.snd.fst x.snd.snd * F x.fst x.snd.fst x.snd.snd
  refine sum_subset (fun x => by simp only [mem_sigma,mem_filter,mem_range]; omega) fun x A B => ?_
  --> x : (_ : ℕ) × (_ : ℕ) × ℕ;  A : x ∈ (range 9).sigma fun a => (range 9).sigma fun a => range 9
  --> B : x ∉ {a_1 ∈ range n | a_1 % 2 = a}.sigma fun a => {a ∈ range (n - a) | a % 2 = b}.sigma fun a_1 => range (n - a - a_1)
  --> ⊢ D x.fst x.snd.fst x.snd.snd * F x.fst x.snd.fst x.snd.snd = 0
  simp only [mem_sigma,mem_filter,mem_range] at A B
  --> A : x.fst < 9 ∧ x.snd.fst < 9 ∧ x.snd.snd < 9
  --> B : ¬((x.fst < n ∧ x.fst % 2 = a) ∧ (x.snd.fst < n - x.fst ∧ x.snd.fst % 2 = b) ∧ x.snd.snd < n - x.fst - x.snd.fst)
  rw [(h _ A.1 _ A.2.1 _ A.2.2).resolve_left (by omega),zero_mul]
section
variable (H : Facts) {a b : ℕ} (ha : a<nO) (hb : b<nO)
include H ha hb
lemma ovl_eq (e f) : ovl a b e f=BF w1 (aD a (two e 0) (two e 1) (two e 2)) (aD b (two f 0) (two f 1) (two f 2)) := by
  have A := (fa1 H a ha).1; have B := (fa1 H b hb).1
  --> A : 0 < al (sh a);  B : 0 < al (sh b)
  rw [aD,aD,bil]; simp only [BF_ap,one_mul,hgv A,hgv B,HGo A B,ovl,sum_mul,mul_sum]; sc m h; sc n h; /-> m : ℕ;  h✝ : m < nt a;  n : ℕ;  h : n < nt b  ⊢ (long) -/ ring
lemma pot_eq {k K} (hk : Ker k K) (r z) (w : Wt fun x => k ‖x-nuc z‖) (e : ∀ a b w v,KO r z a b w v=K (pe a b) (pc a b-zn z) w v) : pot r z a b=BF w (ao a) (ao b) := by
  have A := (fa1 H a ha).1; have B := (fa1 H b hb).1
  --> A : 0 < al (sh a);  B : 0 < al (sh b)
  have P : 0<pe (sh a) (sh b) := add_pos A B
  rw [ao,ao,aD,aD,bil,pot]; sc m h; rw [mul_sum]; sc n h; rw [mul_assoc]; congr 2
  --> m : ℕ;  h✝ : m < nt a;  n : ℕ;  h : n < nt b  ⊢ (long)
  have I (t u v) : HI (fun x => k ‖x-nuc z‖*HG (pe (sh a) (sh b)) (pc (sh a) (sh b)) t u v x) (hh t u 0*KO r z (sh a) (sh b) (t/2+u/2) v) := by
    refine ⟨w _ (HGd P _ _ _ _),?_⟩
    --> ⊢ ∫ (x : Space), … x = hh t u 0 * …
    rw [e,hh,pow_zero,mul_one,← hk _ P,← integral_add_right_eq_self _ (nuc z)]
    --> ⊢ ∫ (x : Space), k ‖x + nuc z - nuc z‖ * HG (pe (sh a) (sh b)) (pc (sh a) (sh b)) t u v (x + nuc z) ∂volume = ∫ (x : Space), k ‖x‖ * HG (pe (sh a) (sh b)) (pc (sh a) (sh b) - zn z) t u v x
    simp [HG,nuc,sub_sub_eq_add_sub]
  refine (HI.sum _ fun t _ => (HI.sum _ fun u _ => (HI.sum _ fun v _ => (I t u v).cm _).cm _).cm _).eq (BF_hi w _ _) fun x => ?_
  --> x : Space  ⊢ (long)
  simp only [hgv A,hgv B,add_zero]; rw [HGp P x (lt_add_one _) (lt_add_one _) (lt_add_one _)]
  simp only [mul_sum]; sc t h; sc u h; sc v h; ring
lemma MM0 : MM 0 a b=BF w1 (ao a) (ao b) := by simp [MM,ovl_eq H ha hb,ao,two]
lemma MM1 : MM 1 a b=BF w1 (ao a) (lao b) := by simp [MM,ovl_eq H ha hb,ao,lao,two]
lemma MM2 : MM 2 a b=BF w1 (lao a) (lao b) := by rw [lao,LinearMap.map_sum₂]; /-> ⊢ MM 2 a b = ∑ i ∈ range 3, ((BF ⋯) (aD a (two i 0) (two i 1) (two i 2))) (lao b) -/ simp [MM,ovl_eq H ha hb,lao]
lemma MM3 : MM 3 a b=BF (wC (nuc 0)) (ao a) (ao b) := Eq.trans (by simp [MM]) (pot_eq H ha hb kerC 0 0 (wC _) fun _ _ _ _ => rfl)
lemma MM5 : MM 5 a b=BF (Tm.dist (nuc 0)).wt (ao a) (ao b) := Eq.trans (by simp [MM]) (pot_eq H ha hb kerR 1 0 (Tm.dist _).wt fun _ _ _ _ => rfl)
lemma MM4 : MM 4 a b=BF (wC (nuc 1)) (ao a) (ao b) := Eq.trans (by simp [MM]) (pot_eq H ha hb kerC 0 1 (wC _) fun _ _ _ _ => rfl)
lemma MM6 : MM 6 a b=BF (Tm.dist (nuc 1)).wt (ao a) (ao b) := Eq.trans (by simp [MM]) (pot_eq H ha hb kerR 1 1 (Tm.dist _).wt fun _ _ _ _ => rfl)
lemma dens_eq (h : dg a+dg b+1≤9) (x) : (ao a).1 x*(ao b).1 x=∑ t∈range 9,∑ u∈range 9,∑ v∈range 9,Numerics.dens a b t u v*HG (pe (sh a) (sh b)) (pc (sh a) (sh b)) t u v x := by
  obtain ⟨A,A'⟩ := fa1 H a ha; obtain ⟨B,B'⟩ := fa1 H b hb
  --> A : 0 < al (sh a);  A' : ∀ m < nt a, ti a m ≤ dg a ∧ tj a m ≤ dg a ∧ tk a m ≤ dg a;  B : 0 < al (sh b)
  --> B' : ∀ m < nt b, ti b m ≤ dg b ∧ tj b m ≤ dg b ∧ tk b m ≤ dg b
  simp only [ao,aD,dsv,hgv A,hgv B,add_zero,Numerics.dens,sum_mul]
  simp only [sum_comm (s:=range 9) (t:=range (nt _))]
  sc m hm; rw [mul_sum]; sc n hn
  --> m : ℕ;  hm : m < nt a;  n : ℕ;  hn : n < nt b
  --> ⊢ tc a m * HG (al (sh a)) (ce (sh a)) (ti a m) (tj a m) (tk a m) x * (tc b n * HG (al (sh b)) (ce (sh b)) (ti b n) (tj b n) (tk b n) x) = ∑ x_1 ∈ range 9, ∑ x_2 ∈ range 9, ∑ x_3 ∈ range 9, tc a m * tc b n * (EE 0 (sh a) (sh b) (ti a m) (ti b n) x_1 * (EE 0 (sh a) (sh b) (tj a m) (tj b n) x_2 * EE 1 (sh a) (sh b) (tk a m) (tk b n) x_3)) * HG (pe (sh a) (sh b)) (pc (sh a) (sh b)) x_1 x_2 x_3 x
  have := A' m hm; have := B' n hn
  --> this✝ : ti a m ≤ dg a ∧ tj a m ≤ dg a ∧ tk a m ≤ dg a
  --> this : ti b n ≤ dg b ∧ tj b n ≤ dg b ∧ tk b n ≤ dg b
  rw [mul_mul_mul_comm,HGp (add_pos A B) x (T:=9) (U:=9) (V:=9) (by omega) (by omega) (by omega)]
  --> ⊢ tc a m * tc b n * ∑ t ∈ range 9, EE 0 (sh a) (sh b) (ti a m) (ti b n) t * ∑ u ∈ range 9, EE 0 (sh a) (sh b) (tj a m) (tj b n) u * ∑ v ∈ range 9, EE 1 (sh a) (sh b) (tk a m) (tk b n) v * HG (pe (sh a) (sh b)) (pc (sh a) (sh b)) t u v x = …
  simp only [mul_sum]; sc t h; sc u h; sc v h; /-> t : ℕ;  h✝¹ : t < 9;  u : ℕ;  h✝ : u < 9;  v : ℕ;  h : v < 9  ⊢ tc a m * tc b n * (… * (… * (… * …))) = tc a m * tc b n * (EE 0 (sh a) (sh b) (ti a m) (ti b n) t * (EE 0 (sh a) (sh b) (tj a m) (tj b n) u * EE 1 (sh a) (sh b) (tk a m) (tk b n) v)) * HG (pe (sh a) (sh b)) (pc (sh a) (sh b)) t u v x -/ ring
end
abbrev EL := TF (k:=fun r => r) wR
abbrev EV := TF (k:=(·⁻¹)) wP
lemma JL_eq (H : Facts) (x y) (hx : x<nPL) (hy : y<nPL) : JL x y=EL (ao (paL x)) (ao (pbL x)) (ao (paL y)) (ao (pbL y)) := by
  obtain ⟨a1,a2,a3,a4,a5,a6,a7⟩ := fa6 H x hx
  --> a1 : paL x < nO;  a2 : pbL x < nO;  a3 : psL x < nQL;  a4 : saL (psL x) = sh (paL x)
  --> a5 : sbL (psL x) = sh (pbL x);  a6 : dpL x ≤ 9
  --> a7 : ∀ t < 9, ∀ u < 9, ∀ v < 9, t % 2 = xpL x ∧ u % 2 = ypL x ∧ t + u + v < dpL x ∨ DeL x t u v = 0
  obtain ⟨b1,b2,b3,b4,b5,b6,b7⟩ := fa6 H y hy
  --> b1 : paL y < nO;  b2 : pbL y < nO;  b3 : psL y < nQL;  b4 : saL (psL y) = sh (paL y)
  --> b5 : sbL (psL y) = sh (pbL y);  b6 : dpL y ≤ 9
  --> b7 : ∀ t < 9, ∀ u < 9, ∀ v < 9, t % 2 = xpL y ∧ u % 2 = ypL y ∧ t + u + v < dpL y ∨ DeL y t u v = 0
  have P : 0<pe _ _ := add_pos (fa1 H _ a1).1 (fa1 H _ a2).1
  --> P : 0 < pe (sh (paL x)) (sh (pbL x))
  have Q : 0<pe _ _ := add_pos (fa1 H _ b1).1 (fa1 H _ b2).1
  --> Q : 0 < pe (sh (paL y)) (sh (pbL y))
  have e (a b w v) : KML a b w v=kR (muL (a*nQL+b)) (dsL (a*nQL+b)) w v := by unfold KML KTL; /-> ⊢ (if 2 * w + v ≤ dqL a + dqL b then if 2 * w + v ≤ dqL a + dqL b then KRL (a * nQL + b) w v else 0 else KRL (a * nQL + b) w v) = … -/ split_ifs <;> rfl
  have d : (psL x*nQL+psL y)/nQL=psL x := by rw [add_comm,Nat.add_mul_div_right _ _ (by omega),Nat.div_eq_of_lt b3,zero_add]
  rw [JL,loop _ _ a6 a7]; simp only [loop _ _ b6 b7]
  --> ⊢ √(π / (pe (sh (paL x)) (sh (pbL x)) + pe (sh (paL y)) (sh (pbL y)))) ^ 3 * ∑ x_1 ∈ range 9, ∑ x_2 ∈ range 9, ∑ x_3 ∈ range 9, DeL x x_1 x_2 x_3 * ∑ t ∈ range 9, ∑ u ∈ range 9, ∑ v ∈ range 9, DeL y t u v * (hh (x_1 + t) (x_2 + u) (t + u + v) * KML (psL x) (psL y) ((x_1 + t) / 2 + (x_2 + u) / 2) (x_3 + v)) = …
  simp only [e,muL,dsL,d,Nat.mul_add_mod_of_lt b3,a4,a5,b4,b5]
  --> ⊢ … * ∑ x_1 ∈ range 9, ∑ x_2 ∈ range 9, ∑ x_3 ∈ range 9, DeL x x_1 x_2 x_3 * ∑ x_4 ∈ range 9, ∑ x_5 ∈ range 9, ∑ x_6 ∈ range 9, DeL y x_4 x_5 x_6 * (hh (x_1 + x_4) (x_2 + x_5) (x_4 + x_5 + x_6) * kR (red (pe (sh (paL x)) (sh (pbL x))) (pe (sh (paL y)) (sh (pbL y)))) (pc (sh (paL x)) (sh (pbL x)) - pc (sh (paL y)) (sh (pbL y))) ((x_1 + x_4) / 2 + (x_2 + x_5) / 2) (x_3 + x_6)) = …
  have I (t u v i j l) : HI _ _ := ⟨wR _ ((HGd P _ t u v).ten (HGd Q _ i j l)),ker2 kerR wR P Q (pc (sh (paL x)) (sh (pbL x))) (pc (sh (paL y)) (sh (pbL y))) t u v i j l⟩
  have S := HI.sum (range 9) fun t _ => HI.sum (range 9) fun u _ => HI.sum (range 9) fun v _ => (HI.sum (range 9) fun i _ => HI.sum (range 9) fun j _ => HI.sum (range 9) fun l _ => (I t u v i j l).cm (DeL y i j l)).cm (DeL x t u v)
  refine Eq.trans ?_ (S.eq (BF_hi wR _ _) fun z => ?_)
  · simp only [mul_sum]; (iterate 6 sc t h); /-> h✝⁴ : t✝⁴ < 9;  h✝³ : t✝³ < 9;  h✝² : t✝² < 9;  h✝¹ : t✝¹ < 9;  h✝ : t✝ < 9;  t : ℕ;  h : t < 9  ⊢ (long) -/ ring
  --> z : Space × Space  ⊢ (long)
  rw [tenv,tenv,mul_mul_mul_comm,dens_eq H a1 a2 a6,dens_eq H b1 b2 b6]
  simp only [sum_mul]; simp only [mul_sum,DeL]; (iterate 6 sc t h); ring
lemma JSL_eq (H : Facts) {x y a b c d} (hx : x<nPL ∧ (paL x=a ∧ pbL x=b ∨ paL x=b ∧ pbL x=a)) (hy : y<nPL ∧ (paL y=c ∧ pbL y=d ∨ paL y=d ∧ pbL y=c)) : JSL x y=EL (ao a) (ao b) (ao c) (ao d) := by
  have : JSL x y=EL (ao (paL x)) (ao (pbL x)) (ao (paL y)) (ao (pbL y)) := by
    unfold JSL JTL; split_ifs
    --> h✝ : y ≤ x  ⊢ JL x y = EL (ao (paL x)) (ao (pbL x)) (ao (paL y)) (ao (pbL y))
    exacts [JL_eq H _ _ hx.1 hy.1,(JL_eq H _ _ hy.1 hx.1).trans (TF2 ..),by omega]
  have s (a b c d) : EL a b c d=EL a b d c := (TF2 ..).trans ((TF1 ..).trans (TF2 ..))
  rw [this]; rcases hx.2 with ⟨e,f⟩|⟨e,f⟩ <;> rcases hy.2 with ⟨g,h⟩|⟨g,h⟩ <;> rw [e,f,g,h]
  --> e : paL x = a;  f : pbL x = b;  g : paL y = d;  h : pbL y = c
  --> ⊢ EL (ao a) (ao b) (ao d) (ao c) = EL (ao a) (ao b) (ao c) (ao d)
  exacts [s ..,TF1 ..,(s ..).trans (TF1 ..)]
lemma JV_eq (H : Facts) (x y) (hx : x<nPV) (hy : y<nPV) : JV x y=EV (ao (paV x)) (ao (pbV x)) (ao (paV y)) (ao (pbV y)) := by
  obtain ⟨a1,a2,a3,a4,a5,a6,a7⟩ := fa12 H x hx
  --> a1 : paV x < nO;  a2 : pbV x < nO;  a3 : psV x < nQV;  a4 : saV (psV x) = sh (paV x)
  --> a5 : sbV (psV x) = sh (pbV x);  a6 : dpV x ≤ 9
  --> a7 : ∀ t < 9, ∀ u < 9, ∀ v < 9, t % 2 = xpV x ∧ u % 2 = ypV x ∧ t + u + v < dpV x ∨ DeV x t u v = 0
  obtain ⟨b1,b2,b3,b4,b5,b6,b7⟩ := fa12 H y hy
  --> b1 : paV y < nO;  b2 : pbV y < nO;  b3 : psV y < nQV;  b4 : saV (psV y) = sh (paV y)
  --> b5 : sbV (psV y) = sh (pbV y);  b6 : dpV y ≤ 9
  --> b7 : ∀ t < 9, ∀ u < 9, ∀ v < 9, t % 2 = xpV y ∧ u % 2 = ypV y ∧ t + u + v < dpV y ∨ DeV y t u v = 0
  have P : 0<pe _ _ := add_pos (fa1 H _ a1).1 (fa1 H _ a2).1
  --> P : 0 < pe (sh (paV x)) (sh (pbV x))
  have Q : 0<pe _ _ := add_pos (fa1 H _ b1).1 (fa1 H _ b2).1
  --> Q : 0 < pe (sh (paV y)) (sh (pbV y))
  have e (a b w v) : KMV a b w v=kC (muV (a*nQV+b)) (dsV (a*nQV+b)) w v := by unfold KMV KTV; /-> ⊢ (if 2 * w + v ≤ dqV a + dqV b then if 2 * w + v ≤ dqV a + dqV b then KCV (a * nQV + b) w v else 0 else KCV (a * nQV + b) w v) = … -/ split_ifs <;> rfl
  have d : (psV x*nQV+psV y)/nQV=psV x := by rw [add_comm,Nat.add_mul_div_right _ _ (by omega),Nat.div_eq_of_lt b3,zero_add]
  rw [JV,loop _ _ a6 a7]; simp only [loop _ _ b6 b7]
  --> ⊢ √(π / (pe (sh (paV x)) (sh (pbV x)) + pe (sh (paV y)) (sh (pbV y)))) ^ 3 * ∑ x_1 ∈ range 9, ∑ x_2 ∈ range 9, ∑ x_3 ∈ range 9, DeV x x_1 x_2 x_3 * ∑ t ∈ range 9, ∑ u ∈ range 9, ∑ v ∈ range 9, DeV y t u v * (hh (x_1 + t) (x_2 + u) (t + u + v) * KMV (psV x) (psV y) ((x_1 + t) / 2 + (x_2 + u) / 2) (x_3 + v)) = …
  simp only [e,muV,dsV,d,Nat.mul_add_mod_of_lt b3,a4,a5,b4,b5]
  --> ⊢ … * ∑ x_1 ∈ range 9, ∑ x_2 ∈ range 9, ∑ x_3 ∈ range 9, DeV x x_1 x_2 x_3 * ∑ x_4 ∈ range 9, ∑ x_5 ∈ range 9, ∑ x_6 ∈ range 9, DeV y x_4 x_5 x_6 * (hh (x_1 + x_4) (x_2 + x_5) (x_4 + x_5 + x_6) * kC (red (pe (sh (paV x)) (sh (pbV x))) (pe (sh (paV y)) (sh (pbV y)))) (pc (sh (paV x)) (sh (pbV x)) - pc (sh (paV y)) (sh (pbV y))) ((x_1 + x_4) / 2 + (x_2 + x_5) / 2) (x_3 + x_6)) = …
  have I (t u v i j l) : HI _ _ := ⟨wP _ ((HGd P _ t u v).ten (HGd Q _ i j l)),ker2 kerC wP P Q (pc (sh (paV x)) (sh (pbV x))) (pc (sh (paV y)) (sh (pbV y))) t u v i j l⟩
  have S := HI.sum (range 9) fun t _ => HI.sum (range 9) fun u _ => HI.sum (range 9) fun v _ => (HI.sum (range 9) fun i _ => HI.sum (range 9) fun j _ => HI.sum (range 9) fun l _ => (I t u v i j l).cm (DeV y i j l)).cm (DeV x t u v)
  refine Eq.trans ?_ (S.eq (BF_hi wP _ _) fun z => ?_)
  · simp only [mul_sum]; (iterate 6 sc t h); ring
  --> z : Space × Space  ⊢ (long)
  rw [tenv,tenv,mul_mul_mul_comm,dens_eq H a1 a2 a6,dens_eq H b1 b2 b6]
  simp only [sum_mul]; simp only [mul_sum,DeV]; (iterate 6 sc t h); ring
lemma JSV_eq (H : Facts) {x y a b c d} (hx : x<nPV ∧ (paV x=a ∧ pbV x=b ∨ paV x=b ∧ pbV x=a)) (hy : y<nPV ∧ (paV y=c ∧ pbV y=d ∨ paV y=d ∧ pbV y=c)) : JSV x y=EV (ao a) (ao b) (ao c) (ao d) := by
  have : JSV x y=EV (ao (paV x)) (ao (pbV x)) (ao (paV y)) (ao (pbV y)) := by
    unfold JSV JTV; split_ifs
    --> h✝ : y ≤ x  ⊢ JV x y = EV (ao (paV x)) (ao (pbV x)) (ao (paV y)) (ao (pbV y))
    exacts [JV_eq H _ _ hx.1 hy.1,(JV_eq H _ _ hy.1 hx.1).trans (TF2 ..),by omega]
  have s (a b c d) : EV a b c d=EV a b d c := (TF2 ..).trans ((TF1 ..).trans (TF2 ..))
  rw [this]; rcases hx.2 with ⟨e,f⟩|⟨e,f⟩ <;> rcases hy.2 with ⟨g,h⟩|⟨g,h⟩ <;> rw [e,f,g,h]
  --> e : paV x = a;  f : pbV x = b;  g : paV y = d;  h : pbV y = c
  --> ⊢ EV (ao a) (ao b) (ao d) (ao c) = EV (ao a) (ao b) (ao c) (ao d)
  exacts [s ..,TF1 ..,(s ..).trans (TF1 ..)]
end

noncomputable section
open MeasureTheory Finset Real
set_option maxHeartbeats 200000
open Numerics
def QF {ι : Type} (s : Finset ι) (t : ι → ℝ) (m : ι → ι → ℝ) := ∑ i∈s,∑ j∈s,t i*m i j*t j
section
variable {ι : Type} (s : Finset ι) (t : ι → ℝ) (m n : ι → ι → ℝ) (c : ℝ)
lemma QFa : QF s t (fun i j => m i j+n i j)=QF s t m+QF s t n := by simp only [QF,mul_add,add_mul,sum_add_distrib]
lemma QFs : QF s t (fun i j => m i j-n i j)=QF s t m-QF s t n := by simp only [QF,mul_sub,sub_mul,sum_sub_distrib]
lemma QFm : QF s t (fun i j => c*m i j)=c*QF s t m := by simp only [QF,mul_sum]; sc i h; sc j h; ring
lemma QFd : QF s t (fun i j => m i j/c)=QF s t m/c := by simp only [div_eq_inv_mul,QFm]
lemma QFb {M : Type} [AddCommGroup M] [Module ℝ M] (B : M →ₗ[ℝ] M →ₗ[ℝ] ℝ) (f g : ι → M) (h : ∀ i∈s,∀ j∈s,m i j=B (f i) (g j)) : QF s t m=B (∑ i∈s,t i•f i) (∑ i∈s,t i•g i) := by
  rw [bil,QF]; sc i hi; rw [mul_sum]; sc j hj; rw [h i hi j hj]; /-> i : ι;  hi : i ∈ s;  j : ι;  hj : j ∈ s  ⊢ t i * (B (f i)) (g j) * t j = t i * (t j * (B (f i)) (g j)) -/ ring
end
lemma lnO (H : Facts) {a} (h : a<107) : a<nO := by
  obtain ⟨x,y⟩ := fa7 H a h a h; have := (fa6 H _ x).1; /-> x : pid a a < nPL;  y : paL (pid a a) = a ∧ pbL (pid a a) = a ∨ paL (pid a a) = a ∧ pbL (pid a a) = a;  this : paL (pid a a) < nO -/ omega
def ph (p : ℕ) := ∑ a∈range 107,TT p a•ao a
lemma ortho (H : Facts) {p q} (hp : p<107) (hq : q<107) : BF w1 (ph p) (ph q)=if p=q then 1 else 0 := by
  obtain ⟨c,hc⟩ : ∃ c : ℕ → DS Space,∀ i,c i=∑ a∈range 107,Co i a•ao a := ⟨_,fun _ => rfl⟩
  obtain ⟨g,hg⟩ : ∃ g : ℕ → DS Space,∀ i,g i=∑ a∈range 107,GS i a•c a := ⟨_,fun _ => rfl⟩
  have s (i j) : S0 i j=BF w1 (c i) (c j) := by rw [hc,hc,bil,S0]; sc a ha; refine congrArg _ ?_; sc b hb; /-> a : ℕ;  ha : a < 107;  b : ℕ;  hb : b < 107  ⊢ Co j b * MM 0 a b = Co j b * ((BF ⋯) (ao a)) (ao b) -/ rw [MM0 H (lnO H ha) (lnO H hb)]
  have t (i j) : ∑ b∈range 107,GS j b*S0 i b=BF w1 (c i) (g j) := by simp [hg,s]
  have r (i) (h : i<107) : g i=c i-∑ j∈range i,(BF w1 (c i) (g j)/GN j)•g j := by
    rw [hg]; conv_lhs => enter [2,a]; rw [GS]
    --> ⊢ ∑ a ∈ range 107, (↑(if i = a then 1 else 0) - ∑ j ∈ range i, ((∑ b ∈ range 107, GS j b * S0 i b) / ∑ b ∈ range 107, GS j b * S0 j b) * GS j a) • c a = …
    have ss (a b : ℝ) (v : DS Space) : (a-b)•v=a•v-b•v := sub_smul a b v
    simp only [GN,t,ss,sum_sub_distrib,sum_smul,mul_smul]; rw [sum_comm]; simp only [← smul_sum,← hg]; /-> ⊢ ∑ x ∈ range 107, ↑(if i = x then 1 else 0) • c x - ∑ x ∈ range i, (((BF ⋯) (c i)) (g x) / ((BF ⋯) (c x)) (g x)) • g x = c i - ∑ x ∈ range i, (((BF ⋯) (c i)) (g x) / ((BF ⋯) (c x)) (g x)) • g x -/ simp [h]
  have o (i) : i<107 → (∀ j< i,BF w1 (g i) (g j)=0) ∧ BF w1 (g i) (g i)=GN i := by
    induction i using Nat.strong_induction_on with | _ i I
    --> I : ∀ m < i, m < 107 → (∀ j < m, ((BF ⋯) (g m)) (g j) = 0) ∧ ((BF ⋯) (g m)) (g m) = GN m
    intro h
    --> h : i < 107
    have z (j) (hj : j< i) : BF w1 (g i) (g j)=0 := by
      rw [BF_sym,r i h]; simp only [map_sub,map_sum,map_smul,smul_eq_mul]
      --> ⊢ ((BF ⋯) (g j)) (c i) - ∑ x ∈ range i, ((BF ⋯) (c i)) (g x) / GN x * ((BF ⋯) (g j)) (g x) = 0
      rw [sum_eq_single_of_mem j (mem_range.2 hj),(I j hj (by omega)).2,div_mul_cancel₀ _ (fa2 H j (by omega)).1.ne',BF_sym,sub_self]
      --> ⊢ ∀ b ∈ range i, b ≠ j → ((BF ⋯) (c i)) (g b) / GN b * ((BF ⋯) (g j)) (g b) = 0
      intro k hk n; rw [mem_range] at hk
      --> k : ℕ;  hk : k < i;  n : k ≠ j  ⊢ ((BF ⋯) (c i)) (g k) / GN k * ((BF ⋯) (g j)) (g k) = 0
      rcases n.lt_or_gt with n|n
      --> n : k < j
      · rw [(I j hj (by omega)).1 k n,mul_zero]
      --> n : j < k
      · rw [BF_sym _ (g j),(I k hk (by omega)).1 j n,mul_zero]
    refine ⟨z,(congrArg _ (r i h)).trans ?_⟩
    --> ⊢ ((BF ⋯) (g i)) (c i - ∑ j ∈ range i, (((BF ⋯) (c i)) (g j) / GN j) • g j) = GN i
    rw [GN,t,BF_sym _ (c i),map_sub,map_sum,sum_eq_zero fun j hj => by simp [z j (mem_range.1 hj)],sub_zero]
  have e (i) : ph i=(√(GN i))⁻¹•g i := by
    simp only [ph,TT,hg,hc,div_eq_inv_mul,mul_smul,sum_smul,smul_sum]; /-> ⊢ ∑ x ∈ range 107, ∑ x_1 ∈ range 107, (√(GN i))⁻¹ • GS i x_1 • Co x_1 x • ao x = ∑ x ∈ range 107, ∑ x_1 ∈ range 107, (√(GN i))⁻¹ • GS i x • Co x x_1 • ao x_1 -/ exact sum_comm
  simp only [e,map_smul,LinearMap.smul_apply,smul_eq_mul]
  --> ⊢ (√(GN q))⁻¹ * ((√(GN p))⁻¹ * ((BF ⋯) (g p)) (g q)) = if p = q then 1 else 0
  rcases lt_trichotomy p q with h|rfl|h
  --> h : p < q
  · rw [BF_sym,(o q hq).1 p h]; /-> ⊢ (√(GN q))⁻¹ * ((√(GN p))⁻¹ * 0) = if p = q then 1 else 0 -/ simp [h.ne]
  --> hq : p < 107  ⊢ (√(GN p))⁻¹ * ((√(GN p))⁻¹ * ((BF ⋯) (g p)) (g p)) = if p = p then 1 else 0
  · have := (fa2 H p hp).1
    --> this : 0 < GN p
    rw [(o p hp).2,if_pos rfl]; field_simp; /-> ⊢ GN p = √(GN p) ^ 2 -/ rw [sq_sqrt this.le]
  --> h : q < p
  · rw [(o p hp).1 q h]; simp [h.ne']
def gao (e : Fin 3) (a) := -aD a (0+if e=0 then 1 else 0) (0+if e=1 then 1 else 0) (0+if e=2 then 1 else 0)
lemma gaoD (a e x) : LD e (ao a).1 ((gao e a).1 x) x := aDd a 0 0 0 e x
lemma green (f : DS Space) (g : Fin 3 → DS Space) (h : ∀ k x,LD k f.1 ((g k).1 x) x) (a) : ∑ k,BF w1 (g k) (gao k a)= -BF w1 f (lao a) := by
  rw [lao,map_sum,sum_range,← sum_neg_distrib]; sc k hk
  --> k : Fin 3;  hk : k ∈ univ
  --> ⊢ ((BF ⋯) (g k)) (gao k a) = -((BF ⋯) f) (aD a (two (↑k) 0) (two (↑k) 1) (two (↑k) 2))
  refine eq_neg_of_add_eq_zero_left (ibp (k:=k) (dec f) (dec (gao k a)) (fun x _ => h k x) (fun x _ => ?_) ((BF_hi w1 _ _).cg fun _ => one_mul _) ((BF_hi w1 _ _).cg fun _ => one_mul _))
  --> x : Space;  x✝ : x ≠ 0  ⊢ LD k (↑(gao k a)) (↑(aD a (two (↑k) 0) (two (↑k) 1) (two (↑k) 2)) x) x
  refine (HasDerivAt.fun_neg (aDd a _ _ _ k x)).congr_deriv ?_
  --> ⊢ - -↑(aD a ((0 + if k = 0 then 1 else 0) + if k = 0 then 1 else 0) ((0 + if k = 1 then 1 else 0) + if k = 1 then 1 else 0) ((0 + if k = 2 then 1 else 0) + if k = 2 then 1 else 0)) x = … x
  fin_cases k <;> simp [two]
lemma dle (p q) : dl p q=if p=q then 1 else 0 := by simp [dl]
abbrev Cf := Fin 8 → Space
lemma poten (x : Cf) : states.potential x=∑ i,(∑ j∈Iio i,‖x i-x j‖⁻¹-(7*‖x i-nuc 0‖⁻¹+2*‖x i-nuc 1‖⁻¹))+14/2.874 := by
  have e : nuclei=[(7,nuc 0),(2,nuc 1)] := by simp [nuclei,nuc,zn]
  have n : ‖nuc 0-nuc 1‖=2.874 := by rw [← sq_eq_sq₀ (norm_nonneg _) (by norm_num),nsq]; simp [nuc,zn]; /-> ⊢ (-0.639 - 2.235) ^ 2 = 2.874 ^ 2 -/ norm_num
  change coulomb nuclei x+nuclearRepulsion nuclei=_
  --> ⊢ coulomb nuclei x + nuclearRepulsion nuclei = …
  rw [e]; simp [coulomb,nuclearRepulsion,n,div_eq_mul_inv]; /-> ⊢ 7 * 2 = 14 ∨ 2.874 = 0 -/ norm_num
lemma enHI {f : Cf → ℝ} {d : Fin 8 → Fin 3 → Cf → ℝ} {S} {T : Fin 8 → Fin 3 → ℝ} {N : Fin 8 → ℕ → ℝ} {V : Fin 8 → Fin 8 → ℝ}
    (s : HI (fun x => 1*(f x*f x)) S) (t : ∀ i k,HI (fun x => 1*(d i k x*d i k x)) (T i k))
    (n : ∀ i z,HI (fun x : Cf => ‖x i-nuc z‖⁻¹*(f x*f x)) (N i z)) (v : ∀ i j,j< i → HI (fun x : Cf => ‖x i-x j‖⁻¹*(f x*f x)) (V i j)) :
    HI (fun x => ∑ i,∑ k,d i k x^2/2+states.potential x*f x^2) (∑ i,(1/2*∑ k,T i k-7*N i 0-2*N i 1+∑ j∈Iio i,V i j)+14/2.874*S) := by
  refine ((HI.sum _ fun i _ => ((((HI.sum _ fun k _ => t i k).cm _).sub ((n i 0).cm _)).sub ((n i 1).cm _)).add (HI.sum _ fun j h => v i j (mem_Iio.1 h))).add (s.cm _)).cg fun x => ?_
  --> x : Cf
  --> ⊢ ∑ i, (1 / 2 * ∑ i_1, 1 * (d i i_1 x * d i i_1 x) - 7 * (‖x i - nuc 0‖⁻¹ * (f x * f x)) - 2 * (‖x i - nuc 1‖⁻¹ * (f x * f x)) + ∑ i_1 < i, ‖x i - x i_1‖⁻¹ * (f x * f x)) + 14 / 2.874 * (1 * (f x * f x)) = …
  rw [poten,add_mul,sum_mul,← add_assoc,← sum_add_distrib]; refine congrArg₂ _ ?_ (by ring)
  --> ⊢ … = ∑ x_1, (∑ k, d x_1 k x ^ 2 / 2 + (∑ j < x_1, ‖x x_1 - x j‖⁻¹ - (7 * ‖x x_1 - nuc 0‖⁻¹ + 2 * ‖x x_1 - nuc 1‖⁻¹)) * f x ^ 2)
  sc i h; simp only [← sum_mul,Fin.sum_univ_three]; /-> i : Fin 8;  h : i ∈ univ  ⊢ 1 / 2 * (1 * (d i 0 x * d i 0 x) + 1 * (d i 1 x * d i 1 x) + 1 * (d i 2 x * d i 2 x)) - 7 * (‖x i - nuc 0‖⁻¹ * (f x * f x)) - 2 * (‖x i - nuc 1‖⁻¹ * (f x * f x)) + (∑ i_1 < i, ‖x i - x i_1‖⁻¹) * (f x * f x) = d i 0 x ^ 2 / 2 + d i 1 x ^ 2 / 2 + d i 2 x ^ 2 / 2 + (∑ i_1 < i, ‖x i - x i_1‖⁻¹ - (7 * ‖x i - nuc 0‖⁻¹ + 2 * ‖x i - nuc 1‖⁻¹)) * f x ^ 2 -/ ring
end

noncomputable section
open MeasureTheory Finset Real
set_option maxHeartbeats 200000
set_option maxSynthPendingDepth 3
open Numerics
def aj (a : ℕ) : G1 := ⟨(ao a,fun k => gao k a),fun k x _ => gaoD a k x⟩
def VV {M : Type} [AddCommGroup M] [Module ℝ M] (f : ℕ → M) (k : ℕ) : (ℕ → ℝ) →ₗ[ℝ] M := ∑ i∈range 228,(LinearMap.proj i : (ℕ → ℝ) →ₗ[ℝ] ℝ).smulRight (∑ a∈range nO,UU k i a•f a)
lemma VVe {M : Type} [AddCommGroup M] [Module ℝ M] (f : ℕ → M) (k t) : VV f k t=∑ i∈range 228,t i•∑ a∈range nO,UU k i a•f a := by simp [VV]
attribute [irreducible] VV
lemma VVq {B : DS Space →ₗ[ℝ] DS Space →ₗ[ℝ] ℝ} {f g : ℕ → DS Space} {k} (h : ∀ {a b},a<nO → b<nO → MM k a b=B (f a) (g b)) (l r t) (Q : ℕ → ℕ → ℝ)
    (e : ∀ i j,Q i j=∑ a∈range nO,UU l i a*∑ b∈range nO,UU r j b*MM k a b) : QF (range 228) t Q=B (VV f l t) (VV g r t) := by
  rw [VVe,VVe]; refine QFb _ _ _ _ _ _ fun i _ j _ => ?_
  --> i : ℕ;  x✝¹ : i ∈ range 228;  j : ℕ;  x✝ : j ∈ range 228
  --> ⊢ Q i j = (B (∑ a ∈ range nO, UU l i a • f a)) (∑ a ∈ range nO, UU r j a • g a)
  rw [e,bil]; sc a ha; congr 1; sc b hb; /-> a : ℕ;  ha : a < nO;  b : ℕ;  hb : b < nO  ⊢ UU r j b * MM k a b = UU r j b * (B (f a)) (g b) -/ rw [h ha hb]
def KE (u : G1) := ∑ k,BF w1 (j1 k u) (j1 k u)
def q1 (u : G1) := 1/2*KE u-7*BF (wC (nuc 0)) (j0 u) (j0 u)-2*BF (wC (nuc 1)) (j0 u) (j0 u)+1.175*BF w1 (j0 u) (j0 u)
lemma BFsub {w : Space → ℝ} (h : Wt w) (f g) : BF h (f-g) (f-g)=BF h f f-2*BF h f g+BF h g g := by
  simp only [map_sub,LinearMap.sub_apply,BF_sym h g f]; /-> ⊢ ((BF h) f) f - ((BF h) f) g - (((BF h) f) g - ((BF h) g) g) = ((BF h) f) f - 2 * ((BF h) f) g + ((BF h) g) g -/ ring
lemma VVj (k t) : j0 (VV aj k t)=VV ao k t := by simp only [VVe,map_sum,map_smul,show ∀ a,j0 (aj a)=ao a from fun _ => rfl]
lemma KEs (u : G1) (l t) : KE (u-VV aj l t)=KE u+2*BF w1 (j0 u) (VV lao l t)-BF w1 (VV ao l t) (VV lao l t) := by
  have g (u : G1) : ∑ k,BF w1 (j1 k u) (j1 k (VV aj l t))= -BF w1 (j0 u) (VV lao l t) := by
    have this (a) : ∑ k,BF w1 (j1 k u) (j1 k (aj a))= -BF w1 (j0 u) (lao a) := green (j0 u) (fun k => j1 k u) (fun k x => u.2 k x trivial) a
    simp only [VVe,map_sum,map_smul,smul_eq_mul,sum_comm (s:=(univ : Finset (Fin 3))),← mul_sum,this,mul_neg,sum_neg_distrib]
  have ms (k) (a b : G1) : j1 k (a-b)=j1 k a-j1 k b := rfl
  simp only [KE,ms,BFsub,sum_add_distrib,sum_sub_distrib,← mul_sum,g,VVj]; /-> ⊢ ∑ x, ((BF AF._proof_3) ((j1 x) u)) ((j1 x) u) - 2 * -((BF ⋯) (j0 u)) ((VV lao l) t) + -… = ∑ k, ((BF AF._proof_3) ((j1 k) u)) ((j1 k) u) + 2 * ((BF ⋯) (j0 u)) ((VV lao l) t) - ((BF ⋯) ((VV ao l) t)) ((VV lao l) t) -/ ring
lemma sqr (c : Space) (s Y : ℝ) (f u g : DS Space) : 0≤ s^2*BF (wC c) f f-2*s*Y*BF (wC c) f u-2*s*BF w1 f g+Y^2*BF (wC c) u u+2*Y*BF w1 u g+BF (Tm.dist c).wt g g := by
  refine (((((((BF_hi _ _ _).cm _).sub ((BF_hi _ _ _).cm _)).sub ((BF_hi _ _ _).cm _)).add ((BF_hi _ _ _).cm _)).add ((BF_hi _ _ _).cm _)).add (BF_hi _ _ _)).pos ?_
  --> ⊢ ∀ᵐ (x : Space), 0 ≤ s ^ 2 * (‖x - c‖⁻¹ * (↑f x * ↑f x)) - 2 * s * Y * (‖x - c‖⁻¹ * (↑f x * ↑u x)) - 2 * s * (1 * (↑f x * ↑g x)) + Y ^ 2 * (‖x - c‖⁻¹ * (↑u x * ↑u x)) + 2 * Y * (1 * (↑u x * ↑g x)) + ‖x - c‖ * (↑g x * ↑g x)
  filter_upwards [volume.ae_ne c] with x h
  --> x : Space;  h : x ≠ c
  have : 0<‖x-c‖ := norm_pos_iff.2 (sub_ne_zero.2 h)
  refine le_of_le_of_eq (show 0≤(s*f.1 x-Y*u.1 x-‖x-c‖*g.1 x)^2/‖x-c‖ by positivity) ?_
  --> ⊢ (s * ↑f x - Y * ↑u x - ‖x - c‖ * ↑g x) ^ 2 / ‖x - c‖ = …
  field_simp; /-> ⊢ … = s * ↑f x * (s * ↑f x - Y * ↑u x * 2 - ‖x - c‖ * ↑g x * 2) + Y ^ 2 * ↑u x ^ 2 + Y * ↑u x * ‖x - c‖ * ↑g x * 2 + ‖x - c‖ ^ 2 * ↑g x ^ 2 -/ ring
lemma Gsub {M : Type} [AddCommGroup M] [Module ℝ M] (l : G1 →ₗ[ℝ] M) (a b : G1) : l (a-b)=l a-l b := by
  refine eq_sub_of_add_eq ((l.map_add _ _).symm.trans (congrArg l ?_))
  --> ⊢ a - b + b = a
  exact sub_add_cancel a b
lemma one0 (H : Facts) (u : G1) (t : ℕ → ℝ) (z : ∀ p<107,t p=BF w1 (j0 u) (ph p))
    (A : 1.47*((6:ℕ)+1)*BF (wC (nuc 0)) (j0 (u-VV aj 0 t)) (j0 (u-VV aj 0 t))≤AF 1.47 (u-VV aj 0 t) (u-VV aj 0 t))
    (B : 1.5*((4:ℕ)+1)*BF (wC (nuc 1)) (j0 (u-VV aj 1 t)) (j0 (u-VV aj 1 t))≤AF 1.5 (u-VV aj 1 t) (u-VV aj 1 t)) :
    QF (range 107) t XX+0.000000001*∑ i∈range 228,t i*t i≤q1 u := by
  rw [AF_ap,← KE,KEs,Gsub j0,VVj,BFsub,BFsub] at A B
  --> A : 1.47 * (↑6 + 1) * (((BF ⋯) (j0 u)) (j0 u) - 2 * ((BF ⋯) (j0 u)) ((VV ao 0) t) + ((BF ⋯) ((VV ao 0) t)) ((VV ao 0) t)) ≤ 1 / 2 * (KE u + 2 * ((BF ⋯) (j0 u)) ((VV lao 0) t) - ((BF ⋯) ((VV ao 0) t)) ((VV lao 0) t)) + 1.47 ^ 2 / 2 * (((BF ⋯) (j0 u)) (j0 u) - 2 * ((BF ⋯) (j0 u)) ((VV ao 0) t) + ((BF ⋯) ((VV ao 0) t)) ((VV ao 0) t))
  --> B : 1.5 * (↑4 + 1) * (((BF ⋯) (j0 u)) (j0 u) - 2 * ((BF ⋯) (j0 u)) ((VV ao 1) t) + ((BF ⋯) ((VV ao 1) t)) ((VV ao 1) t)) ≤ 1 / 2 * (KE u + 2 * ((BF ⋯) (j0 u)) ((VV lao 1) t) - ((BF ⋯) ((VV ao 1) t)) ((VV lao 1) t)) + 1.5 ^ 2 / 2 * (((BF ⋯) (j0 u)) (j0 u) - 2 * ((BF ⋯) (j0 u)) ((VV ao 1) t) + ((BF ⋯) ((VV ao 1) t)) ((VV ao 1) t))
  have P : 0≤QF (range 228) t _ := fa5 H t
  --> P : 0 ≤ QF (range 228) t fun i j => (if j < 107 then 2 * Uo 4 i j - if i < 107 then XX i j else 0 else 0) - cost i j - 1e-9 * dl i j
  simp only [cost,QFa,QFs,QFm,QFd] at P
  rw [VVq (MM0 H) 0 0 t Q000 (fun _ _ => rfl),VVq (MM1 H) 0 0 t Q100 (fun _ _ => rfl),VVq (MM3 H) 0 0 t Q300 (fun _ _ => rfl),VVq (MM0 H) 0 2 t Q002 (fun _ _ => rfl),VVq (MM5 H) 2 2 t Q522 (fun _ _ => rfl),VVq (MM0 H) 1 1 t Q011 (fun _ _ => rfl),VVq (MM1 H) 1 1 t Q111 (fun _ _ => rfl),VVq (MM4 H) 1 1 t Q411 (fun _ _ => rfl),VVq (MM0 H) 1 3 t Q013 (fun _ _ => rfl),VVq (MM6 H) 3 3 t Q633 (fun _ _ => rfl),VVq (MM0 H) 4 4 t Q044 (fun _ _ => rfl),VVq (MM1 H) 4 5 t Q145 (fun _ _ => rfl),VVq (MM2 H) 5 5 t Q255 (fun _ _ => rfl)] at P
  have a := sqr (nuc 0) 0.3059 7.3059 (j0 u) (VV ao 0 t) (VV ao 2 t)
  --> a : 0 ≤ 0.3059 ^ 2 * ((BF ⋯) (j0 u)) (j0 u) - 2 * 0.3059 * 7.3059 * ((BF ⋯) (j0 u)) ((VV ao 0) t) - 2 * 0.3059 * ((BF ⋯) (j0 u)) ((VV ao 2) t) + 7.3059 ^ 2 * ((BF ⋯) ((VV ao 0) t)) ((VV ao 0) t) + 2 * 7.3059 * ((BF ⋯) ((VV ao 0) t)) ((VV ao 2) t) + ((BF ⋯) ((VV ao 2) t)) ((VV ao 2) t)
  have b := sqr (nuc 1) 0.175 2.175 (j0 u) (VV ao 1 t) (VV ao 3 t)
  --> b : 0 ≤ 0.175 ^ 2 * ((BF ⋯) (j0 u)) (j0 u) - 2 * 0.175 * 2.175 * ((BF ⋯) (j0 u)) ((VV ao 1) t) - 2 * 0.175 * ((BF ⋯) (j0 u)) ((VV ao 3) t) + 2.175 ^ 2 * ((BF ⋯) ((VV ao 1) t)) ((VV ao 1) t) + 2 * 2.175 * ((BF ⋯) ((VV ao 1) t)) ((VV ao 3) t) + ((BF ⋯) ((VV ao 3) t)) ((VV ao 3) t)
  have c (f g h : DS Space) (s : ℝ) : 0≤ s^2*BF w1 f f+2*s*(BF w1 f g+BF w1 f h)+BF w1 g g+2*BF w1 g h+BF w1 h h :=
    ((((((BF_hi _ _ _).cm _).add (((BF_hi _ _ _).add (BF_hi _ _ _)).cm _)).add (BF_hi _ _ _)).add ((BF_hi _ _ _).cm _)).add (BF_hi _ _ _)).pos (.of_forall fun x => by linarith [sq_nonneg (s*f.1 x+g.1 x+h.1 x)])
  replace c := c (j0 u) (VV ao 4 t) (VV lao 5 t) 0.0816305
  --> c : 0 ≤ 816305e-7 ^ 2 * ((BF ⋯) (j0 u)) (j0 u) + 2 * 816305e-7 * (((BF ⋯) (j0 u)) ((VV ao 4) t) + ((BF ⋯) (j0 u)) ((VV lao 5) t)) + ((BF ⋯) ((VV ao 4) t)) ((VV ao 4) t) + 2 * ((BF ⋯) ((VV ao 4) t)) ((VV lao 5) t) + ((BF ⋯) ((VV lao 5) t)) ((VV lao 5) t)
  have cut {n} (h : 107≤n) : (range n).filter (·<107)=range 107 := by ext; simp; /-> ⊢ a✝ < 107 → a✝ < n -/ omega
  have e5 : VV lao 5 t=(-0.355:ℝ)•VV lao 0 t-(0.145:ℝ)•VV lao 1 t := by
    simp only [VVe,smul_sum,← sum_sub_distrib]; sc i h; sc a h; simp only [UU,Nat.reduceLT,Nat.reduceEqDiff,if_true,if_false]; /-> i : ℕ;  h✝ : i < 228;  a : ℕ;  h : a < nO  ⊢ t i • (-0.355 * Uo 0 i a - 0.145 * Uo 1 i a) • lao a = -0.355 • t i • Uo 0 i a • lao a - 0.145 • t i • Uo 1 i a • lao a -/ module
  have e4 : VV ao 4 t=(0.7671195:ℝ)•VV ao 0 t+(0.32625:ℝ)•VV ao 1 t+VV ao 2 t+VV ao 3 t-∑ i∈range 228,t i•∑ p∈range 107,Uo 4 i p•ph p := by
    have this (i) : ∑ p∈range 107,Uo 4 i p•ph p=∑ a∈range nO,(if a<107 then ∑ p∈range 107,Uo 4 i p*TT p a else 0)•ao a := by
      simp only [ite_smul,zero_smul,← sum_filter,cut (lnO H (lt_add_one 106)),ph,smul_sum,sum_smul,mul_smul]; /-> ⊢ ∑ p ∈ range 107, ∑ x ∈ range 107, Uo 4 i p • TT p x • ao x = ∑ x ∈ range 107, ∑ x_1 ∈ range 107, Uo 4 i x_1 • TT x_1 x • ao x -/ exact sum_comm
    simp only [this]; simp only [VVe,smul_sum,← sum_sub_distrib,← sum_add_distrib]; sc i h; sc a h; simp only [UU,Nat.reduceLT,if_true,if_false]; /-> i : ℕ;  h✝ : i < 228;  a : ℕ;  h : a < nO  ⊢ t i • (0.7671195 * Uo 0 i a + 0.32625 * Uo 1 i a + Uo 2 i a + Uo 3 i a - if a < 107 then ∑ p ∈ range 107, Uo 4 i p * TT p a else 0) • ao a = 0.7671195 • t i • Uo 0 i a • ao a + 0.32625 • t i • Uo 1 i a • ao a + t i • Uo 2 i a • ao a + t i • Uo 3 i a • ao a - t i • (if a < 107 then ∑ p ∈ range 107, Uo 4 i p * TT p a else 0) • ao a -/ module
  have d : QF (range 228) t dl=∑ i∈range 228,t i*t i := by unfold QF; sc i h; /-> i : ℕ;  h : i < 228  ⊢ ∑ j ∈ range 228, t i * dl i j * t j = t i * t i -/ simp [dle,h]
  have x : QF (range 228) t (fun i j => if j<107 then 2*Uo 4 i j-(if i<107 then XX i j else 0) else 0)=2*BF w1 (j0 u) (∑ i∈range 228,t i•∑ p∈range 107,Uo 4 i p•ph p)-QF (range 107) t XX := by
    have k := cut (n:=228) (by omega)
    --> k : {x ∈ range 228 | x < 107} = range 107
    simp only [QF,mul_ite,ite_mul,mul_zero,zero_mul,← sum_filter,k]
    --> ⊢ ∑ x ∈ range 228, ∑ x_1 ∈ range 107, t x * (2 * Uo 4 x x_1 - if x < 107 then XX x x_1 else 0) * t x_1 = … - ∑ i ∈ range 107, ∑ j ∈ range 107, t i * XX i j * t j
    simp only [mul_sub,sub_mul,sum_sub_distrib,mul_ite,ite_mul,mul_zero,zero_mul,sum_ite_irrel,sum_const_zero]
    --> ⊢ (∑ x ∈ range 228, ∑ x_1 ∈ range 107, t x * (2 * Uo 4 x x_1) * t x_1 - ∑ x ∈ range 228, if x < 107 then ∑ x_1 ∈ range 107, t x * XX x x_1 * t x_1 else 0) = …
    rw [← sum_filter,k,sub_left_inj]; simp only [map_sum,map_smul,smul_eq_mul,mul_sum]; sc i h; sc j h; rw [z j h]; /-> i : ℕ;  h✝ : i < 228;  j : ℕ;  h : j < 107  ⊢ t i * (2 * Uo 4 i j) * ((BF ⋯) (j0 u)) (ph j) = 2 * (t i * (Uo 4 i j * ((BF ⋯) (j0 u)) (ph j))) -/ ring
  rw [d,x] at P
  replace e4 := congrArg (BF w1 (j0 u)) e4; replace e5 := congrArg (BF w1 (j0 u)) e5
  --> e4 : ((BF ⋯) (j0 u)) ((VV ao 4) t) = ((BF ⋯) (j0 u)) (… - …)
  --> e5 : ((BF ⋯) (j0 u)) ((VV lao 5) t) = ((BF ⋯) (j0 u)) (-0.355 • (VV lao 0) t - 0.145 • (VV lao 1) t)
  simp only [map_add,map_sub,map_smul,smul_eq_mul] at e4 e5
  --> e4 : ((BF ⋯) (j0 u)) ((VV ao 4) t) = 0.7671195 * ((BF ⋯) (j0 u)) ((VV ao 0) t) + 0.32625 * ((BF ⋯) (j0 u)) ((VV ao 1) t) + ((BF ⋯) (j0 u)) ((VV ao 2) t) + ((BF ⋯) (j0 u)) ((VV ao 3) t) - ((BF ⋯) (j0 u)) (∑ i ∈ range 228, …)
  --> e5 : ((BF ⋯) (j0 u)) ((VV lao 5) t) = -0.355 * ((BF ⋯) (j0 u)) ((VV lao 0) t) - 0.145 * ((BF ⋯) (j0 u)) ((VV lao 1) t)
  unfold q1
  --> ⊢ … ≤ 1 / 2 * KE u - 7 * ((BF q1._proof_1) (j0 u)) (j0 u) - 2 * ((BF q1._proof_2) (j0 u)) (j0 u) + 1.175 * ((BF AF._proof_3) (j0 u)) (j0 u)
  linear_combination P+0.71*A+0.29*B+a/0.3059+b/0.175+c/0.0816305+2*e4+2*e5
lemma oneb (H : Facts) (u : G1) : QF (range 107) (fun p => BF w1 (ph p) (j0 u)) XX≤q1 u := by
  obtain ⟨a,A⟩ := count (κ:=1.47) (by norm_num) (nuc 0) 6
  --> a : ↥G1 →ₗ[ℝ] ↥(IX 6) → ℝ
  --> A : ∀ (u : ↥G1), a u = 0 → 1.47 * (↑6 + 1) * ((BF ⋯) (j0 u)) (j0 u) ≤ ((AF 1.47) u) u
  obtain ⟨b,B⟩ := count (κ:=1.5) (by norm_num) (nuc 1) 4
  --> b : ↥G1 →ₗ[ℝ] ↥(IX 4) → ℝ
  --> B : ∀ (u : ↥G1), b u = 0 → 1.5 * (↑4 + 1) * ((BF ⋯) (j0 u)) (j0 u) ≤ ((AF 1.5) u) u
  obtain ⟨e,he⟩ : ∃ e : (Fin 228 → ℝ) →ₗ[ℝ] ℕ → ℝ,∀ t (i : Fin 228),e t i=t i := ⟨Function.ExtendByZero.linearMap ℝ Fin.val,fun t i => Fin.val_injective.extend_apply _ _ _⟩
  let M := ((LinearMap.funLeft ℝ ℝ (Fin.val (n:=107))).prod ((a∘ₗVV aj 0).prod (b∘ₗVV aj 1)))∘ₗe
  have K (u t) (h : M t=(fun p : Fin 107 => BF w1 (j0 u) (ph p),a u,b u)) : QF (range 107) (fun p => BF w1 (ph p) (j0 u)) XX+0.000000001*∑ i∈range 228,e t i*e t i≤q1 u := by
    have z (p) (hp : p<107) : e t p=BF w1 (j0 u) (ph p) := by
      have k : e t p=(M t).1 ⟨p,hp⟩ := rfl
      rw [k,h]
    refine le_trans (le_of_eq ?_) (one0 H u (e t) z (A _ (by rw [Gsub,sub_eq_zero]; exact (congrArg (·.2.1) h).symm)) (B _ (by rw [Gsub,sub_eq_zero]; /-> ⊢ b u = b ((VV aj 1) (e t)) -/ exact (congrArg (·.2.2) h).symm)))
    --> ⊢ … = QF (range 107) (e t) XX + 1e-9 * ∑ i ∈ range 228, e t i * e t i
    rw [add_left_inj,QF,QF]; sc i hi; sc j hj; /-> i : ℕ;  hi : i < 107;  j : ℕ;  hj : j < 107  ⊢ ((BF ⋯) (ph i)) (j0 u) * XX i j * ((BF ⋯) (ph j)) (j0 u) = e t i * XX i j * e t j -/ simp only [z i hi,z j hj,BF_sym _ (j0 u)]
  have I : Function.Injective M := by
    rw [injective_iff_map_eq_zero]; intro t h
    --> t : Fin 228 → ℝ;  h : M t = 0  ⊢ t = 0
    have k := K 0 t (by rw [h]; simp; /-> ⊢ 0 = (fun p => 0, 0, 0) -/ rfl)
    --> k : QF (range 107) (fun p => ((BF ⋯) (ph p)) (j0 0)) XX + 1e-9 * ∑ i ∈ range 228, e t i * e t i ≤ q1 0
    simp [q1,KE,QF] at k
    --> k : 1e-9 * ∑ i ∈ range 228, e t i * e t i ≤ 0
    ext i; rw [← he t i]
    --> i : Fin 228  ⊢ e t ↑i = 0 i
    have := single_le_sum (fun i _ => mul_self_nonneg (e t i)) (mem_range.2 i.2)
    --> this : e t ↑i * e t ↑i ≤ ∑ x ∈ range 228, e t x * e t x
    exact mul_self_eq_zero.1 (le_antisymm (by linarith) (mul_self_nonneg _))
  have c6 : (IX 6).card=91 := by decide +kernel
  have c4 : (IX 4).card=30 := by decide +kernel
  obtain ⟨t,h⟩ := (LinearMap.injective_iff_surjective_of_finrank_eq_finrank (by simp [c6,c4])).1 I (fun p : Fin 107 => BF w1 (j0 u) (ph p),a u,b u)
  --> t : Fin 228 → ℝ;  h : M t = (fun p => ((BF ⋯) (j0 u)) (ph ↑p), a u, b u)
  linarith [K u t h,sum_nonneg (s:=range 228) fun i _ => mul_self_nonneg (e t i)]
end

noncomputable section
open MeasureTheory Finset Real
set_option maxHeartbeats 200000
open Numerics
lemma BM1e (H : Facts) (x f g) (h : ∀ c<107,∀ d<107,JSL x (pid c d)=EL (ao c) (ao d) f g) {r t} (hr : r<107) (ht : t<107) : BM1 x (max r t) (min r t)=EL (ph r) (ph t) f g := by
  have z {r c} (hr : r<107) (hc : c<107) (y) : (if par r=par c then TT r c*y else 0)=TT r c*y := by rcases (fa2 H r hr).2 c hc with e|e <;> simp [e]
  have a (c t) : AM1 x c t=A1 x c t := by
    rw [AM1]; split_ifs with h; rw [AT1,h.1,if_pos h.2]; /-> h : ¬(od x c (loc t) = t ∧ t < 107)  ⊢ A1 x c t = A1 x c t -/ rfl
  have b (c t) : BM1 x c t=B1 x c t := by
    rw [BM1]; split_ifs with h; rw [BT1,h.1,if_pos h.2]; /-> h : ¬(od x c (loc t) = t ∧ t ≤ c)  ⊢ B1 x c t = B1 x c t -/ rfl
  have e {r t} (hr : r<107) (ht : t<107) : BM1 x r t=EL (ph r) (ph t) f g := by
    rw [b,B1,ph,ph,EL,TFs]; sc c hc; rw [z hr hc,a,A1]; refine congrArg _ ?_; sc d hd; /-> c : ℕ;  hc : c < 107;  d : ℕ;  hd : d < 107  ⊢ (if par t = par d then TT t d * JSL x (pid c d) else 0) = TT t d * TF wR (ao c) (ao d) f g -/ rw [z ht hd,h c hc d hd]
  rcases le_total r t with l|l
  --> l : r ≤ t
  · rw [max_eq_right l,min_eq_left l,e ht hr]; /-> ⊢ EL (ph t) (ph r) f g = EL (ph r) (ph t) f g -/ exact TF1 ..
  --> l : t ≤ r
  · rw [max_eq_left l,min_eq_right l,e hr ht]
lemma BM2e (H : Facts) (x f g) (h : ∀ c<107,∀ d<107,BM1 (pid c d) (max (paL x) (pbL x)) (min (paL x) (pbL x))=EL (ao c) (ao d) f g) {r t} (hr : r<107) (ht : t<107) : BM2 x (max r t) (min r t)=EL (ph r) (ph t) f g := …  -- left out, as it's much like another proof
lemma RRe (H : Facts) {p q r t} (hp : p<107) (hq : q<107) (hr : r<107) (ht : t<107) : RR p q r t=EL (ph p) (ph r) (ph q) (ph t) := by
  rw [RR]; refine BM2e H _ _ _ (fun c hc d hd => ?_) hp hr
  --> c : ℕ;  hc : c < 107;  d : ℕ;  hd : d < 107
  --> ⊢ BM1 (pid c d) (max (paL (pid q t)) (pbL (pid q t))) (min (paL (pid q t)) (pbL (pid q t))) = EL (ao c) (ao d) (ph q) (ph t)
  have := (BM1e H (pid c d) (ao c) (ao d) (fun a ha b hb => (JSL_eq H (fa7 H c hc d hd) (fa7 H a ha b hb)).trans (TF2 ..)) hq ht).trans (TF2 ..)
  --> this : BM1 (pid c d) (max q t) (min q t) = TF wR (ao c) (ao d) (ph q) (ph t)
  rcases (fa7 H q hq t ht).2 with ⟨e,f⟩|⟨e,f⟩ <;> rw [e,f]
  --> e : paL (pid q t) = q;  f : pbL (pid q t) = t
  --> ⊢ BM1 (pid c d) (max q t) (min q t) = EL (ao c) (ao d) (ph q) (ph t)
  exact this; /-> e : paL (pid q t) = t;  f : pbL (pid q t) = q  ⊢ BM1 (pid c d) (max t q) (min t q) = EL (ao c) (ao d) (ph q) (ph t) -/ rwa [max_comm,min_comm]
def GooT (T : ℕ → ℕ → ℕ → ℕ → ℝ) := ∀ {p q r t},p<107 → q<107 → r<107 → t<107 → T q p t r=T p q r t ∧ (cl p q≠cl r t → T p q r t=0)
lemma clc (p q) : cl p q=cl q p := by simp only [cl,xr,add_comm]
lemma gR (H : Facts) : GooT RR := by
  intro p q r t hp hq hr ht
  --> p q r t : ℕ;  hp : p < 107;  hq : q < 107;  hr : r < 107;  ht : t < 107
  --> ⊢ RR q p t r = RR p q r t ∧ (cl p q ≠ cl r t → RR p q r t = 0)
  rw [RRe H hp hq hr ht,RRe H hq hp ht hr]; refine ⟨TF2 ..,fun n => ?_⟩
  --> n : cl p q ≠ cl r t  ⊢ EL (ph p) (ph r) (ph q) (ph t) = 0
  have z {p} (hp : p<107) (f : ℕ → ℝ) (h : ∀ a<107,par p=par a → f a=0) : ∑ a∈range 107,TT p a*f a=0 := sum_eq_zero fun a ha => by
    --> hp✝ : p✝ < 107;  n : cl p✝ q ≠ cl r t;  f : ℕ → ℝ;  h : ∀ a < 107, par p = par a → f a = 0;  a : ℕ
    --> ha : a ∈ range 107  ⊢ TT p a * f a = 0
    rw [mem_range] at ha; rcases (fa2 H p hp).2 a ha with e|e; simp [h a ha e]; /-> ha : a < 107;  e : TT p a = 0 -/ simp [e]
  rw [EL,ph,ph,TFs]; refine z hp _ fun a ha A => z hr _ fun c hc C => ?_
  --> a : ℕ;  ha : a < 107;  A : par p = par a;  c : ℕ;  hc : c < 107;  C : par r = par c
  --> ⊢ TF wR (ao a) (ao c) (ph q) (ph t) = 0
  rw [TF2,ph,ph,TFs]; refine z hq _ fun b hb B => z ht _ fun d hd D => ?_
  --> b : ℕ;  hb : b < 107;  B : par q = par b;  d : ℕ;  hd : d < 107;  D : par t = par d
  --> ⊢ TF wR (ao b) (ao d) (ao a) (ao c) = 0
  refine ((JSL_eq H (fa7 H a ha c hc) (fa7 H b hb d hd)).trans (TF2 ..)).symm.trans ((fa8 H a ha b hb c hc d hd).resolve_left ?_)
  --> ⊢ ¬cl a b = cl c d
  simpa only [cl,A,B,C,D] using n
lemma gZ (H : Facts) : GooT ZS := by
  intro p q r t hp hq hr ht
  --> p q r t : ℕ;  hp : p < 107;  hq : q < 107;  hr : r < 107;  ht : t < 107
  --> ⊢ ZS q p t r = ZS p q r t ∧ (cl p q ≠ cl r t → ZS p q r t = 0)
  refine ⟨add_comm _ _,fun n => ?_⟩
  --> n : cl p q ≠ cl r t  ⊢ ZS p q r t = 0
  rw [ZS,(fa4 H p hp q hq r hr t ht).resolve_left n,(fa4 H q hq p hp t ht r hr).resolve_left (by rwa [clc q,clc t]),add_zero]
irreducible_def PP : Finset (ℕ×ℕ) := range 107×ˢrange 107
lemma mPP {a} : a∈PP ↔ a.1<107 ∧ a.2<107 := by simp only [PP_def,mem_product,mem_range]
lemma sPP (f : ℕ×ℕ → ℝ) : ∑ a∈PP,f a=∑ p∈range 107,∑ q∈range 107,f (p,q) := by rw [PP_def,sum_product]
def sy (x : ℕ → ℕ → ℝ) (a : ℕ×ℕ) := ∑ b∈range 8,∑ i∈range (nb b),x b i*((if a=(bp b i,bq b i) then 1 else 0)+sn b*if a=(bq b i,bp b i) then 1 else 0)
lemma sys (H : Facts) (x) (f : ℕ×ℕ → ℝ) : ∑ a∈PP,sy x a*f a=∑ b∈range 8,∑ i∈range (nb b),x b i*(f (bp b i,bq b i)+sn b*f (bq b i,bp b i)) := by
  simp only [sy,sum_mul,sum_comm (s:=PP)]; sc b hb; sc i hi
  --> b : ℕ;  hb : b < 8;  i : ℕ;  hi : i < nb b
  --> ⊢ ∑ x_1 ∈ PP, x b i * ((if x_1 = (bp b i, bq b i) then 1 else 0) + sn b * if x_1 = (bq b i, bp b i) then 1 else 0) * f x_1 = …
  obtain ⟨p,q,-⟩ := fa9 H b hb i hi
  --> p : bp b i < 107;  q : bq b i < 107
  simp only [mul_assoc,add_mul,← mul_sum,sum_add_distrib]; /-> ⊢ x b i * (∑ x ∈ PP, (if x = (bp b i, bq b i) then 1 else 0) * f x + sn b * ∑ i_1 ∈ PP, (if i_1 = (bq b i, bp b i) then 1 else 0) * f i_1) = … -/ simp [mPP,p,q]
def TB (T : ℕ → ℕ → ℕ → ℕ → ℝ) (b i j) := 2*(T (bp b i) (bq b i) (bp b j) (bq b j)+sn b*T (bp b i) (bq b i) (bq b j) (bp b j))
lemma rowT (H : Facts) {T} (g : GooT T) (x) {b i} (hb : b<8) (hi : i<nb b) : ∑ a∈PP,sy x a*(T (bp b i) (bq b i) a.1 a.2+sn b*T (bq b i) (bp b i) a.1 a.2)=∑ j∈range (nb b),x b j*TB T b i j := by
  obtain ⟨p,q,e,-⟩ := fa9 H b hb i hi
  --> p : bp b i < 107;  q : bq b i < 107;  e : cl (bp b i) (bq b i) = b / 2
  rw [sys H,sum_eq_single_of_mem b (mem_range.2 hb)]
  --> ⊢ ∑ i_1 ∈ range (nb b), x b i_1 * (T (bp b i) (bq b i) (bp b i_1, bq b i_1).1 (bp b i_1, bq b i_1).2 + sn b * T (bq b i) (bp b i) (bp b i_1, bq b i_1).1 (bp b i_1, bq b i_1).2 + sn b * (T (bp b i) (bq b i) (bq b i_1, bp b i_1).1 (bq b i_1, bp b i_1).2 + sn b * T (bq b i) (bp b i) (bq b i_1, bp b i_1).1 (bq b i_1, bp b i_1).2)) = …
  · sc j hj; obtain ⟨r,t,-⟩ := fa9 H b hb j hj
    --> j : ℕ;  hj : j < nb b;  r : bp b j < 107;  t : bq b j < 107
    --> ⊢ x b j * (T (bp b i) (bq b i) (bp b j, bq b j).1 (bp b j, bq b j).2 + sn b * T (bq b i) (bp b i) (bp b j, bq b j).1 (bp b j, bq b j).2 + sn b * (T (bp b i) (bq b i) (bq b j, bp b j).1 (bq b j, bp b j).2 + sn b * T (bq b i) (bp b i) (bq b j, bp b j).1 (bq b j, bp b j).2)) = x b j * TB T b i j
    dsimp only; rw [(g p q r t).1,(g p q t r).1,TB,sn]; /-> ⊢ x b j * (T (bp b i) (bq b i) (bp b j) (bq b j) + (if b % 2 = 0 then 1 else -1) * T (bp b i) (bq b i) (bq b j) (bp b j) + (if b % 2 = 0 then 1 else -1) * (T (bp b i) (bq b i) (bq b j) (bp b j) + (if b % 2 = 0 then 1 else -1) * T (bp b i) (bq b i) (bp b j) (bq b j))) = x b j * (2 * (T (bp b i) (bq b i) (bp b j) (bq b j) + (if b % 2 = 0 then 1 else -1) * T (bp b i) (bq b i) (bq b j) (bp b j))) -/ split_ifs <;> ring
  --> ⊢ ∀ b_1 ∈ range 8, b_1 ≠ b → ∑ i_1 ∈ range (nb b_1), x b_1 i_1 * (T (bp b i) (bq b i) (bp b_1 i_1, bq b_1 i_1).1 (bp b_1 i_1, bq b_1 i_1).2 + sn b * T (bq b i) (bp b i) (bp b_1 i_1, bq b_1 i_1).1 (bp b_1 i_1, bq b_1 i_1).2 + sn b_1 * (T (bp b i) (bq b i) (bq b_1 i_1, bp b_1 i_1).1 (bq b_1 i_1, bp b_1 i_1).2 + sn b * T (bq b i) (bp b i) (bq b_1 i_1, bp b_1 i_1).1 (bq b_1 i_1, bp b_1 i_1).2)) = 0
  intro c hc n; refine sum_eq_zero fun j hj => ?_
  --> c : ℕ;  hc : c ∈ range 8;  n : c ≠ b;  j : ℕ;  hj : j ∈ range (nb c)
  --> ⊢ x c j * (T (bp b i) (bq b i) (bp c j, bq c j).1 (bp c j, bq c j).2 + sn b * T (bq b i) (bp b i) (bp c j, bq c j).1 (bp c j, bq c j).2 + sn c * (T (bp b i) (bq b i) (bq c j, bp c j).1 (bq c j, bp c j).2 + sn b * T (bq b i) (bp b i) (bq c j, bp c j).1 (bq c j, bp c j).2)) = 0
  obtain ⟨r,t,f,-⟩ := fa9 H c (mem_range.1 hc) j (mem_range.1 hj)
  --> r : bp c j < 107;  t : bq c j < 107;  f : cl (bp c j) (bq c j) = c / 2
  dsimp only; rw [(g p q r t).1,(g p q t r).1]
  --> ⊢ x c j * (T (bp b i) (bq b i) (bp c j) (bq c j) + sn b * T (bp b i) (bq b i) (bq c j) (bp c j) + sn c * (T (bp b i) (bq b i) (bq c j) (bp c j) + sn b * T (bp b i) (bq b i) (bp c j) (bq c j))) = 0
  by_cases k : b/2=c/2
  --> k : b / 2 = c / 2
  · unfold sn; /-> ⊢ x c j * (… + (if b % 2 = 0 then 1 else -1) * … + (if c % 2 = 0 then 1 else -1) * (… + (if b % 2 = 0 then 1 else -1) * …)) = 0 -/ split_ifs <;> first | omega | ring
  --> k : ¬b / 2 = c / 2
  · rw [(g p q r t).2 (by omega),(g p q t r).2 (by rw [clc (bq c j)]; omega)]; /-> ⊢ x c j * (0 + sn b * 0 + sn c * (0 + sn b * 0)) = 0 -/ ring
lemma blk (H : Facts) {T} (g : GooT T) (x) : QF PP (sy x) (fun a c => T a.1 a.2 c.1 c.2)=∑ b∈range 8,QF (range (nb b)) (x b) (TB T b) := by
  simp only [QF,mul_assoc,← mul_sum]; rw [sys H]; sc b hb; sc i hi; refine congrArg _ ?_
  --> b : ℕ;  hb : b < 8;  i : ℕ;  hi : i < nb b
  --> ⊢ ∑ i_1 ∈ PP, T (bp b i, bq b i).1 (bp b i, bq b i).2 i_1.1 i_1.2 * sy x i_1 + sn b * ∑ i_1 ∈ PP, T (bq b i, bp b i).1 (bq b i, bp b i).2 i_1.1 i_1.2 * sy x i_1 = ∑ i_1 ∈ range (nb b), TB T b i i_1 * x b i_1
  simp only [mul_comm (TB _ _ _ _)]; rw [← rowT H g x hb hi,mul_sum,← sum_add_distrib]; sc a h; /-> a : ℕ × ℕ;  h : a ∈ PP  ⊢ T (bp b i) (bq b i) a.1 a.2 * sy x a + sn b * (T (bq b i) (bp b i) a.1 a.2 * sy x a) = sy x a * (T (bp b i) (bq b i) a.1 a.2 + sn b * T (bq b i) (bp b i) a.1 a.2) -/ ring
lemma syc (H : Facts) (c : ℕ×ℕ → ℝ) (y : ℕ → ℕ → ℝ) (h : ∀ b i,c (bp b i,bq b i)+sn b*c (bq b i,bp b i)=y b i*bn b i) (a) (ha : a∈PP) : c a=sy y a := by
  have g : GooT fun p q r t => dl p r*dl q t := fun _ _ _ _ => ⟨mul_comm _ _,fun n => by simp only [dle]; /-> p✝ q✝ r✝ t✝ : ℕ;  x✝³ : p✝ < 107;  x✝² : q✝ < 107;  x✝¹ : r✝ < 107;  x✝ : t✝ < 107;  n : cl p✝ q✝ ≠ cl r✝ t✝  ⊢ ((if p✝ = r✝ then 1 else 0) * if q✝ = t✝ then 1 else 0) = 0 -/ split_ifs <;> simp_all⟩
  have d (p q) (a : ℕ×ℕ) : dl p a.1*dl q a.2=if (p,q)=a then 1 else 0 := by simp only [dle,ite_zero_mul_ite_zero,Prod.ext_iff,mul_one]
  have k (e p q) (he : e<2) (hp : p<107) (hq : q<107) (l : p+e≤q) : c (p,q)+sn e*c (q,p)=sy y (p,q)+sy y (q,p)*sn e := by
    obtain ⟨i,P,Q⟩ := (fa10 H e he p hp q hq).resolve_left (by omega)
    --> i : bx e p q < nb (2 * cl p q + e);  P : bp (2 * cl p q + e) (bx e p q) = p
    --> Q : bq (2 * cl p q + e) (bx e p q) = q
    have b : 2*cl p q+e<8 := by unfold cl xr; /-> ⊢ 2 * ((par p + par q) % 2 + 2 * ((par p / 2 + par q / 2) % 2)) + e < 8 -/ omega
    have s : sn (2*cl p q+e)=sn e := by simp [sn]
    generalize 2*cl p q+e=B at *; generalize bx e p q=I at *
    --> B : ℕ;  b : B < 8;  s : sn B = sn e;  I : ℕ;  i : I < nb B;  P : bp B I = p;  Q : bq B I = q
    have r := (rowT H g y b i).trans (sum_congr rfl fun j hj => congrArg _ ((fa9 H _ b _ i).2.2.2 j (mem_range.1 hj)))
    --> r : ∑ a ∈ PP, sy y a * (dl (bp B I) a.1 * dl (bq B I) a.2 + sn B * (dl (bq B I) a.1 * dl (bp B I) a.2)) = ∑ j ∈ range (nb B), y B j * (dl I j * bn B I)
    have := h B I
    --> this : c (bp B I, bq B I) + sn B * c (bq B I, bp B I) = y B I * bn B I
    simp only [P,Q,s,d,mul_add,sum_add_distrib] at r this
    --> r : (∑ x ∈ PP, sy y x * if (p, q) = x then 1 else 0) + ∑ x ∈ PP, sy y x * (sn e * if (q, p) = x then 1 else 0) = …
    --> this : c (p, q) + sn e * c (q, p) = y B I * bn B I
    rw [this]; /-> ⊢ y B I * bn B I = sy y (p, q) + sy y (q, p) * sn e -/ simpa [mPP,hp,hq,dle,i] using r.symm
  obtain ⟨p,q⟩ := a; obtain ⟨hp,hq⟩ := mPP.1 ha
  --> p q : ℕ;  ha : (p, q) ∈ PP;  hp : (p, q).1 < 107;  hq : (p, q).2 < 107  ⊢ c (p, q) = sy y (p, q)
  have k0 := k 0; have k1 := k 1; simp [sn] at k0 k1
  --> k0 : ∀ (p q : ℕ), p < 107 → q < 107 → p ≤ q → c (p, q) + c (q, p) = sy y (p, q) + sy y (q, p)
  --> k1 : ∀ (p q : ℕ), p < 107 → q < 107 → p < q → c (p, q) + -c (q, p) = sy y (p, q) + -sy y (q, p)
  rcases lt_trichotomy p q with l|rfl|l
  --> l : p < q
  · linarith [k0 p q hp hq l.le,k1 p q hp hq l]
  --> ha : (p, p) ∈ PP;  hp : (p, p).1 < 107;  hq : (p, p).2 < 107  ⊢ c (p, p) = sy y (p, p)
  · linarith [k0 p p hp hp le_rfl]
  --> l : q < p
  · linarith [k0 q p hq hp l.le,k1 q p hq hp l]
lemma bzq (H : Facts) {b} (hb : b<8) (x y : ℕ → ℝ) (h : ∀ k,x k=∑ j∈range (nb b),CB b j k*y j) : QF (range (nb b)) y (TB ZS b)≤2*∑ i∈range (nb b),x i*(y i*bn b i)-QF (range (nb b)) x (TB RR b) := by
  have P := fa11 H (b/2) (by omega) (b%2) (by omega) fun i => if i<nb b then x i else y (i-nb b)
  --> P : 0 ≤ ∑ i ∈ range (nb (2 * (b / 2) + b % 2) + nb (2 * (b / 2) + b % 2)), ∑ j ∈ range (nb (2 * (b / 2) + b % 2) + nb (2 * (b / 2) + b % 2)), (if i < nb b then x i else y (i - nb b)) * (fun i j => BZ (2 * (b / 2) + b % 2) i j) i j * if j < nb b then x j else y (j - nb b)
  rw [Nat.div_add_mod] at P
  --> P : 0 ≤ ∑ i ∈ range (nb b + nb b), ∑ j ∈ range (nb b + nb b), … * (fun i j => BZ b i j) i j * …
  rw [← sub_nonneg]; refine P.trans_eq ?_
  --> ⊢ (∑ i ∈ range (nb b + nb b), ∑ j ∈ range (nb b + nb b), (if i < nb b then x i else y (i - nb b)) * (fun i j => BZ b i j) i j * if j < nb b then x j else y (j - nb b)) = … - QF (range (nb b)) y (TB ZS b)
  rw [sum_range_add,QF,QF,mul_sum,← sum_add_distrib,← sum_sub_distrib,← sum_sub_distrib]; sc i hi
  --> i : ℕ;  hi : i < nb b
  --> ⊢ ((∑ j ∈ range (nb b + nb b), …) + ∑ j ∈ range (nb b + nb b), (if nb b + i < nb b then x (nb b + i) else y (nb b + i - nb b)) * (fun i j => BZ b i j) (nb b + i) j * if j < nb b then x j else y (j - nb b)) = 2 * (x i * (y i * bn b i)) - ∑ j ∈ range (nb b), x i * TB RR b i j * x j - ∑ j ∈ range (nb b), y i * TB ZS b i j * y j
  have n (j) : ¬nb b+j<nb b := by omega
  have e : ∑ j∈range (nb b),x i*TB RR b i j*x j=∑ j∈range (nb b),x i*RB b i j*x j := by sc j hj; /-> j : ℕ;  hj : j < nb b  ⊢ x i * TB RR b i j * x j = x i * RB b i j * x j -/ rw [RB,if_pos ⟨hi,hj⟩,TB]
  simp only [sum_range_add,BZ,hi,n,if_true,if_false,Nat.add_sub_cancel_left]
  simp +contextual only [← mem_range (n:=nb b),if_true,mul_zero,zero_mul,sum_const_zero]
  --> ⊢ ∑ x_1 ∈ range (nb b), x i * RB b i x_1 * x x_1 + ∑ x_1 ∈ range (nb b), x i * (-2 * ∑ x ∈ range (nb b), RB b i x * CB b x_1 x) * y x_1 + (0 + ∑ x ∈ range (nb b), y i * (2 * bn b i * CB b x i - ZB b i x) * y x) = …
  have f : ∑ j∈range (nb b),x i*(-2*∑ k∈range (nb b),RB b i k*CB b j k)*y j= -2*∑ j∈range (nb b),x i*RB b i j*x j := by
    generalize x i=z; simp only [h,mul_sum,sum_mul]; rw [sum_comm]; sc j h; sc k h; /-> z : ℝ;  j : ℕ;  h✝ : j < nb b;  k : ℕ;  h : k < nb b  ⊢ z * (-2 * (RB b i j * CB b k j)) * y k = -2 * (z * RB b i j * (CB b k j * y k)) -/ ring
  have g : ∑ j∈range (nb b),y i*(2*bn b i*CB b j i-ZB b i j)*y j=2*(x i*(y i*bn b i))-∑ j∈range (nb b),y i*TB ZS b i j*y j := by
    simp only [h,mul_sum,sum_mul,← sum_sub_distrib,ZB,TB]; sc j h; /-> j : ℕ;  h : j < nb b  ⊢ y i * (2 * bn b i * CB b j i - 2 * (ZS (bp b i) (bq b i) (bp b j) (bq b j) + sn b * ZS (bp b i) (bq b i) (bq b j) (bp b j))) * y j = 2 * (CB b j i * y j * (y i * bn b i)) - y i * (2 * (ZS (bp b i) (bq b i) (bp b j) (bq b j) + sn b * ZS (bp b i) (bq b i) (bq b j) (bp b j))) * y j -/ ring
  linarith only [e,f,g]
lemma twob (H : Facts) (F : DS (Space×Space)) : QF PP (fun a => BF w1 (ten (ph a.1) (ph a.2)) F) (fun a c => ZS a.1 a.2 c.1 c.2)≤BF wP F F := by
  generalize hc : (fun a : ℕ×ℕ => BF w1 (ten (ph a.1) (ph a.2)) F)=c
  --> c : ℕ × ℕ → ℝ;  hc : (fun a => ((BF ⋯) ((ten (ph a.1)) (ph a.2))) F) = c
  --> ⊢ (QF PP c fun a c => ZS a.1 a.2 c.1 c.2) ≤ ((BF wP) F) F
  obtain ⟨y,hy⟩ : ∃ y : ℕ → ℕ → ℝ,∀ b i,c (bp b i,bq b i)+sn b*c (bq b i,bp b i)=y b i*bn b i :=
    ⟨fun b i => (c (bp b i,bq b i)+sn b*c (bq b i,bp b i))/bn b i,fun b i => (div_mul_cancel₀ _ (by unfold bn; split_ifs <;> norm_num)).symm⟩
  obtain ⟨x,hx⟩ : ∃ x : ℕ → ℕ → ℝ,∀ b k,x b k=∑ j∈range (nb b),CB b j k*y b j := ⟨_,fun _ _ => rfl⟩
  have e : QF PP c (fun a c => ZS a.1 a.2 c.1 c.2)=QF PP (sy y) (fun a c => ZS a.1 a.2 c.1 c.2) := by
    unfold QF; sc a ha; sc b hb; /-> a : ℕ × ℕ;  ha : a ∈ PP;  b : ℕ × ℕ;  hb : b ∈ PP  ⊢ c a * (fun a c => ZS a.1 a.2 c.1 c.2) a b * c b = sy y a * (fun a c => ZS a.1 a.2 c.1 c.2) a b * sy y b -/ rw [syc H c y hy a ha,syc H c y hy b hb]
  rw [e,blk H (gZ H)]
  --> ⊢ ∑ b ∈ range 8, QF (range (nb b)) (y b) (TB ZS b) ≤ ((BF wP) F) F
  refine (sum_le_sum fun b hb => bzq H (mem_range.1 hb) _ _ (hx b)).trans ?_
  --> ⊢ ∑ i ∈ range 8, (2 * ∑ i_1 ∈ range (nb i), x i i_1 * (y i i_1 * bn i i_1) - QF (range (nb i)) (x i) (TB RR i)) ≤ ((BF wP) F) F
  simp only [← hy]
  --> ⊢ ∑ x_1 ∈ range 8, (2 * ∑ x_2 ∈ range (nb x_1), x x_1 x_2 * (c (bp x_1 x_2, bq x_1 x_2) + sn x_1 * c (bq x_1 x_2, bp x_1 x_2)) - QF (range (nb x_1)) (x x_1) (TB RR x_1)) ≤ ((BF wP) F) F
  rw [sum_sub_distrib,← mul_sum,← sys H,← blk H (gR H),QFb PP (sy x) _ (BF wR) (fun a => ten (ph a.1) (ph a.2)) (fun a => ten (ph a.1) (ph a.2)) fun a ha b hb => RRe H (mPP.1 ha).1 (mPP.1 ha).2 (mPP.1 hb).1 (mPP.1 hb).2]
  --> ⊢ 2 * ∑ a ∈ PP, sy x a * c a - ((BF wR) (∑ i ∈ PP, sy x i • (ten (ph i.1)) (ph i.2))) (∑ i ∈ PP, sy x i • (ten (ph i.1)) (ph i.2)) ≤ ((BF wP) F) F
  have k (G) : 2*BF w1 G F-BF wR G G≤BF wP F F := by
    refine (((BF_hi _ _ _).cm _).sub (BF_hi _ _ _)).le (BF_hi _ _ _) ?_
    --> ⊢ ∀ᵐ (x : Space × Space), 2 * (1 * (↑G x * ↑F x)) - ‖x.1 - x.2‖ * (↑G x * ↑G x) ≤ ‖x.1 - x.2‖⁻¹ * (↑F x * ↑F x)
    filter_upwards [ae_ker (LinearMap.fst ℝ Space Space-LinearMap.snd ℝ Space Space) (ek 0,0) (by simp [ek])] with z h
    --> z : Space × Space;  h : (LinearMap.fst ℝ Space Space - LinearMap.snd ℝ Space Space) z ≠ 0
    --> ⊢ 2 * (1 * (↑G z * ↑F z)) - ‖z.1 - z.2‖ * (↑G z * ↑G z) ≤ ‖z.1 - z.2‖⁻¹ * (↑F z * ↑F z)
    have : 0<‖z.1-z.2‖ := norm_pos_iff.2 h
    rw [le_inv_mul_iff₀ this]; /-> ⊢ ‖z.1 - z.2‖ * (2 * (1 * (↑G z * ↑F z)) - ‖z.1 - z.2‖ * (↑G z * ↑G z)) ≤ ↑F z * ↑F z -/ linarith [sq_nonneg (F.1 z-‖z.1-z.2‖*G.1 z)]
  refine le_trans (le_of_eq ?_) (k (∑ a∈PP,sy x a•ten (ph a.1) (ph a.2)))
  --> ⊢ … = 2 * ((BF ⋯) (∑ a ∈ PP, sy x a • (ten (ph a.1)) (ph a.2))) F - ((BF wR) (∑ a ∈ PP, sy x a • (ten (ph a.1)) (ph a.2))) (∑ a ∈ PP, sy x a • (ten (ph a.1)) (ph a.2))
  rw [sub_left_inj,← hc]; /-> ⊢ 2 * ∑ a ∈ PP, sy x a * (fun a => ((BF ⋯) ((ten (ph a.1)) (ph a.2))) F) a = … -/ simp
end

noncomputable section
open MeasureTheory Finset Real
set_option maxHeartbeats 200000
open Function
structure Spl (X Y Z : Type) [NormedAddCommGroup X] [MeasureSpace X] [NormedAddCommGroup Y] [MeasureSpace Y] [NormedAddCommGroup Z] [MeasureSpace Z] where
  e : Y×Z ≃ᵐ X
  m : MeasurePreserving e
  n : ∀ y z,‖e (y,z)‖=max ‖y‖ ‖z‖
section
variable {X Y Z : Type} [NormedAddCommGroup X] [MeasureSpace X] [NormedAddCommGroup Y] [MeasureSpace Y] [NormedAddCommGroup Z] [MeasureSpace Z]
  [NormedSpace ℝ Y] [FiniteDimensional ℝ Y] [BorelSpace Y] [(volume : Measure Y).IsAddHaarMeasure] [SigmaFinite (volume : Measure Z)] (S : Spl X Y Z)
def Spl.sl (f : DS X) (z : Z) : DS Y := ⟨fun y => f.1 (S.e (y,z)),(dec f).cmp (by fun_prop) 1 0 one_pos fun y => by simp [S.n]⟩
lemma Spl.hi {F : X → ℝ} {a} (h : HI F a) : HI (fun z => ∫ y,F (S.e (y,z))) a := by
  have k := S.m.integrable_comp_of_integrable h.1
  --> k : Integrable (F ∘ ⇑S.e) volume
  exact ⟨k.integral_prod_right,((integral_prod_symm _ k).symm.trans (S.m.integral_comp' F)).trans h.2⟩
lemma Spl.bf {w : X → ℝ} {v : Y → ℝ} (a : Wt w) (b : Wt v) (h : ∀ y z,w (S.e (y,z))=v y) (f g) : HI (fun z => BF b (S.sl f z) (S.sl g z)) (BF a f g) :=
  (S.hi (BF_hi a f g)).cg fun z => by simp only [h]; /-> ⊢ ∫ (y : Y), v y * (↑f (S.e (y, z)) * ↑g (S.e (y, z))) = ((BF b) (S.sl f z)) (S.sl g z) -/ rfl
lemma Spl.ct (g : DS Y) (f : DS X) : Dec fun z => BF w1 g (S.sl f z) := by
  obtain ⟨m,e,he,C,h⟩ := dec f; have n := (dec g).1
  --> m : Measurable ↑f;  e : ℝ;  he : e > 0;  C : ℝ;  h : ∀ (x : X), |↑f x| ≤ C * rexp (-e * ‖x‖)
  --> n : Measurable ↑g
  simp only [BF_ap,Spl.sl,one_mul]
  --> ⊢ Dec fun z => ∫ (x : Y), ↑g x * ↑f (S.e (x, z))
  refine ⟨(StronglyMeasurable.integral_prod_left' (f:=fun w : Y×Z => g.1 w.1*f.1 (S.e w)) ((n.comp measurable_fst).mul (m.comp S.e.measurable)).stronglyMeasurable).measurable,e,he,(∫ y,‖g.1 y‖)*C,fun z => ?_⟩
  --> z : Z  ⊢ |(fun z => ∫ (x : Y), ↑g x * ↑f (S.e (x, z))) z| ≤ (∫ (y : Y), ‖↑g y‖) * C * rexp (-e * ‖z‖)
  rw [mul_assoc,← integral_mul_const,← norm_eq_abs]
  --> ⊢ ‖(fun z => ∫ (x : Y), ↑g x * ↑f (S.e (x, z))) z‖ ≤ ∫ (a : Y), ‖↑g a‖ * (C * rexp (-e * ‖z‖))
  refine norm_integral_le_of_norm_le ((dec g).int.norm.mul_const _) (.of_forall fun y => ?_)
  --> y : Y  ⊢ ‖↑g y * ↑f (S.e (y, z))‖ ≤ ‖↑g y‖ * (C * rexp (-e * ‖z‖))
  rw [norm_mul]; gcongr
  --> ⊢ ‖↑f (S.e (y, z))‖ ≤ C * rexp (-e * ‖z‖)
  exact (h _).trans (mul_le_mul_of_nonneg_left (exp_le_exp.2 (by rw [S.n]; nlinarith [le_max_right ‖y‖ ‖z‖])) (cpos (h 0)))
def Spl.op (g h : DS Y) : DS X →ₗ[ℝ] DS X where
  toFun f := ⟨fun x => g.1 (S.e.symm x).1*BF w1 h (S.sl f (S.e.symm x).2),((dec g).ten (S.ct h f)).cmp S.e.symm.measurable 1 0 one_pos fun x => by rw [Prod.norm_def,← S.n]; /-> ⊢ ‖x‖ ≤ 1 * (‖S.e ((S.e.symm x).1, (S.e.symm x).2)‖ + 0) -/ simp⟩
  map_add' a b := by ext x; /-> x : X  ⊢ ↑⟨fun x => ↑g (S.e.symm x).1 * ((BF ⋯) h) (S.sl (a + b) (S.e.symm x).2), ⋯⟩ x = ↑(⟨fun x => ↑g (S.e.symm x).1 * ((BF ⋯) h) (S.sl a (S.e.symm x).2), ⋯⟩ + ⟨fun x => ↑g (S.e.symm x).1 * ((BF ⋯) h) (S.sl b (S.e.symm x).2), ⋯⟩) x -/ simp [show ∀ z,S.sl (a+b) z=S.sl a z+S.sl b z from fun _ => rfl,mul_add]
  map_smul' a b := by ext x; /-> x : X  ⊢ ↑⟨fun x => ↑g (S.e.symm x).1 * ((BF ⋯) h) (S.sl (a • b) (S.e.symm x).2), ⋯⟩ x = ↑((RingHom.id ℝ) a • ⟨fun x => ↑g (S.e.symm x).1 * ((BF ⋯) h) (S.sl b (S.e.symm x).2), ⋯⟩) x -/ simp [show ∀ z,S.sl (a•b) z=a•S.sl b z from fun _ => rfl,mul_left_comm]
lemma Spl.opv (g h f y z) : (S.op g h f).1 (S.e (y,z))=g.1 y*BF w1 h (S.sl f z) := by simp [Spl.op]
lemma Spl.ops (g h f z) : S.sl (S.op g h f) z=BF w1 h (S.sl f z)•g := by ext y; /-> y : Y  ⊢ ↑(S.sl ((S.op g h) f) z) y = ↑(((BF ⋯) h) (S.sl f z) • g) y -/ exact (S.opv ..).trans (mul_comm _ _)
lemma Spl.opi (w : Wt fun _ : X => 1) (g h u f) : HI (fun z => BF w1 g (S.sl u z)*BF w1 h (S.sl f z)) (BF w u (S.op g h f)) :=
  (S.bf w w1 (fun _ _ => rfl) _ _).cg fun z => by rw [S.ops,map_smul,BF_sym _ g]; /-> ⊢ ((BF ⋯) h) (S.sl f z) • ((BF ⋯) (S.sl u z)) g = ((BF ⋯) (S.sl u z)) g * ((BF ⋯) h) (S.sl f z) -/ exact mul_comm _ _
lemma Spl.qf (w : Wt fun _ : X => 1) {ι : Type} (s : Finset ι) (g : ι → DS Y) (m f) : HI (fun z => QF s (fun p => BF w1 (g p) (S.sl f z)) m) (∑ p∈s,∑ r∈s,m p r*BF w f (S.op (g p) (g r) f)) :=
  HI.sum _ fun p _ => HI.sum _ fun r _ => ((S.opi w _ _ _ _).cm _).cg fun z => by ring
end
def sp1 {n} (i : Fin (n+1)) : Spl (Fin (n+1) → Space) Space (Fin n → Space) where
  e := (MeasurableEquiv.piFinSuccAbove (fun _ => Space) i).symm
  m := (volume_preserving_piFinSuccAbove (fun _ => Space) i).symm
  n y z := by
    --> ⊢ ‖(MeasurableEquiv.piFinSuccAbove (fun x => Space) i).symm (y, z)‖ = max ‖y‖ ‖z‖
    have : ‖(i.insertNth y z : Fin (n+1) → Space)‖₊=max ‖y‖₊ ‖z‖₊ := eq_of_forall_ge_iff fun c => by simp [pi_nnnorm_le_iff,i.forall_iff_succAbove]
    exact congrArg NNReal.toReal this
lemma sp1e {n} (i : Fin (n+1)) (y z) : (sp1 i).e (y,z)=i.insertNth y z := rfl
def sp2 (i : Fin 8) (j : Fin 7) : Spl Cf (Space×Space) (Fin 6 → Space) where
  e := (MeasurableEquiv.prodAssoc.trans ((MeasurableEquiv.refl Space).prodCongr (sp1 j).e)).trans (sp1 i).e
  m := (sp1 i).m.comp (((MeasurePreserving.id volume).prod (sp1 j).m).comp volume_preserving_prodAssoc)
  n y z := ((sp1 i).n y.1 ((sp1 j).e (y.2,z))).trans (by rw [Spl.n,Prod.norm_def,max_assoc])
lemma sp2e (i j y z) : (sp2 i j).e (y,z)=i.insertNth y.1 (j.insertNth y.2 z) := rfl
lemma w8 : Wt fun _ : Cf => 1 := w1
abbrev IP := BF w8
def EO (i : Fin 8) (p r : ℕ) : DS Cf →ₗ[ℝ] DS Cf := (sp1 i).op (ph p) (ph r)
lemma EOv (i p r f x) : (EO i p r f).1 x=(ph p).1 (x i)*∫ y,(ph r).1 y*f.1 (update x i y) := by
  obtain ⟨⟨y,z⟩,rfl⟩ := (sp1 i).e.surjective x
  --> y : Space;  z : Fin 7 → Space
  --> ⊢ ↑((EO i p r) f) ((sp1 i).e (y, z)) = ↑(ph p) ((sp1 i).e (y, z) i) * ∫ (y_1 : Space), ↑(ph r) y_1 * ↑f (update ((sp1 i).e (y, z)) i y_1)
  rw [EO,Spl.opv]; /-> ⊢ ↑(ph p) y * ((BF ⋯) (ph r)) ((sp1 i).sl f z) = … -/ simp [BF_ap,Spl.sl,sp1e]
lemma EOa (i p r f g) : IP (EO i p r f) g=IP f (EO i r p g) := by
  rw [BF_sym]; unfold EO
  --> ⊢ ((BF w8) g) (((sp1 i).op (ph p) (ph r)) f) = (IP f) (((sp1 i).op (ph r) (ph p)) g)
  rw [← ((sp1 i).opi w8 _ _ _ _).2,← ((sp1 i).opi w8 _ _ _ _).2]; /-> ⊢ ∫ (x : Fin 7 → Space), (fun z => ((BF ⋯) (ph p)) ((sp1 i).sl g z) * ((BF ⋯) (ph r)) ((sp1 i).sl f z)) x = ∫ (x : Fin 7 → Space), (fun z => ((BF ⋯) (ph r)) ((sp1 i).sl f z) * ((BF ⋯) (ph p)) ((sp1 i).sl g z)) x -/ simp only [mul_comm]
lemma EOm (H : Facts) (i p t f) {r q} (hr : r<107) (hq : q<107) : EO i p r (EO i q t f)=(if r=q then 1 else 0:ℝ)•EO i p t f := by
  rw [← ortho H hr hq]; ext x
  --> x : Cf  ⊢ ↑((EO i p r) ((EO i q t) f)) x = ↑(((BF ⋯) (ph r)) (ph q) • (EO i p t) f) x
  simp only [Submodule.coe_smul,Pi.smul_apply,smul_eq_mul,EOv,update_self,update_idem,← mul_assoc,integral_mul_const,BF_ap,one_mul]; /-> ⊢ (↑(ph p) (x i) * ∫ (a : Space), ↑(ph r) a * ↑(ph q) a) * ∫ (y : Space), ↑(ph t) y * ↑f (update x i y) = (∫ (a : Space), ↑(ph r) a * ↑(ph q) a) * ↑(ph p) (x i) * ∫ (y : Space), ↑(ph t) y * ↑f (update x i y) -/ ring
lemma EO2 (i j p q r t f) : (sp2 i j).op (ten (ph p) (ph q)) (ten (ph r) (ph t)) f=EO i p r (EO (i.succAbove j) q t f) ∧ (sp2 i j).op (ten (ph p) (ph q)) (ten (ph r) (ph t)) f=EO (i.succAbove j) q t (EO i p r f) := by
  have u (a b : Space) (z : Fin 7 → Space) : update (i.insertNth a z : Cf) (i.succAbove j) b=i.insertNth a (update z j b) := (Fin.insertNth_update (α:=fun _ => Space) ..).symm
  constructor <;> ext x <;> obtain ⟨⟨y,z⟩,rfl⟩ := (sp2 i j).e.surjective x <;> have I := (BF_hi w1 (ten (ph r) (ph t)) ((sp2 i j).sl f z)).1 <;> rw [Spl.opv,BF_ap,Measure.volume_eq_prod]
  --> y : Space × Space;  z : Fin 6 → Space
  --> I : Integrable (fun x => 1 * (↑((ten (ph r)) (ph t)) x * ↑((sp2 i j).sl f z) x)) volume
  --> ⊢ ↑((ten (ph p)) (ph q)) y * ∫ (x : Space × Space), 1 * (↑((ten (ph r)) (ph t)) x * ↑((sp2 i j).sl f z) x) ∂volume.prod volume = ↑((EO i p r) ((EO (i.succAbove j) q t) f)) ((sp2 i j).e (y, z))
  on_goal 1 => rw [integral_prod _ I]
  on_goal 2 => rw [integral_prod_symm _ I]
  --> ⊢ ↑((ten (ph p)) (ph q)) y * ∫ (x : Space) (y : Space), 1 * (↑((ten (ph r)) (ph t)) (x, y) * ↑((sp2 i j).sl f z) (x, y)) = …
  all_goals
    simp only [EOv,Spl.sl,sp2e,tenv,u,Fin.update_insertNth,Fin.insertNth_apply_same,Fin.insertNth_apply_succAbove,← integral_const_mul]
    congr 1; ext a; congr 1; ext b; ring
lemma EOc {i j} (h : j≠i) (p q r t f) : EO j q t (EO i p r f)=EO i p r (EO j q t f) := by
  obtain ⟨j,rfl⟩ := Fin.exists_succAbove_eq h
  --> j : Fin 7;  h : i.succAbove j ≠ i
  --> ⊢ (EO (i.succAbove j) q t) ((EO i p r) f) = (EO i p r) ((EO (i.succAbove j) q t) f)
  exact (EO2 ..).2.symm.trans (EO2 ..).1
def PM (s : Equiv.Perm (Fin 8)) : DS Cf →ₗ[ℝ] DS Cf := ⟨⟨fun f => ⟨fun x => f.1 (x∘s),(dec f).cmp (measurable_pi_lambda _ fun _ => measurable_pi_apply _) 1 0 one_pos fun x => by
  --> ⊢ ‖x‖ ≤ 1 * (‖x ∘ ⇑s‖ + 0)
  rw [one_mul,add_zero,pi_norm_le_iff_of_nonneg (norm_nonneg _)]; intro i; simpa using norm_le_pi_norm (x∘s) (s.symm i)⟩,fun _ _ => rfl⟩,fun _ _ => rfl⟩
lemma PMv (s f x) : (PM s f).1 x=f.1 (x∘s) := rfl
lemma PMm (s t f) : PM s (PM t f)=PM (s*t) f := rfl
lemma intP (s : Equiv.Perm (Fin 8)) (F : Cf → ℝ) : ∫ x : Cf,F (x∘s)=∫ x,F x := (volume_measurePreserving_piCongrLeft (fun _ => Space) s).symm.integral_comp' F
lemma PMi (s f g) : IP (PM s f) (PM s g)=IP f g := by simp only [BF_ap,PMv]; /-> ⊢ ∫ (x : Cf), 1 * (↑f (x ∘ ⇑s) * ↑g (x ∘ ⇑s)) = ∫ (x : Cf), 1 * (↑f x * ↑g x) -/ exact intP s fun x => 1*(f.1 x*g.1 x)
lemma PME (s i p r f) : PM s (EO i p r f)=EO (s i) p r (PM s f) := by
  ext x; /-> x : Cf  ⊢ ↑((PM s) ((EO i p r) f)) x = ↑((EO (s i) p r) ((PM s) f)) x -/ simp only [PMv,EOv,update_comp_equiv,Equiv.symm_apply_apply,comp_apply]
lemma EOx {i j} (h : j≠i) (p q r t f) : EO i p r (EO j q t (PM (Equiv.swap i j) f))=EO i p t (EO j q r f) := by
  rw [← EOc h p q t r]; ext x
  --> x : Cf  ⊢ ↑((EO i p r) ((EO j q t) ((PM (Equiv.swap i j)) f))) x = ↑((EO j q r) ((EO i p t) f)) x
  have this (a b) : update (update x i a) j b∘Equiv.swap i j=update (update x j a) i b := by
    funext k; simp only [comp,update_apply,Equiv.swap_apply_def]; /-> k : Fin 8  ⊢ (if (if k = i then j else if k = j then i else k) = j then b else if (if k = i then j else if k = j then i else k) = i then a else x (if k = i then j else if k = j then i else k)) = if k = i then b else if k = j then a else x k -/ grind
  simp only [EOv,PMv,this,update_of_ne h,update_of_ne h.symm,← integral_const_mul]
  --> ⊢ ∫ (a : Space) (a_1 : Space), ↑(ph p) (x i) * (↑(ph r) a * (↑(ph q) (x j) * (↑(ph t) a_1 * ↑f (update (update x j a) i a_1)))) = ∫ (a : Space) (a_1 : Space), ↑(ph q) (x j) * (↑(ph r) a * (↑(ph p) (x i) * (↑(ph t) a_1 * ↑f (update (update x j a) i a_1))))
  congr 1; ext a; congr 1; ext b; /-> a b : Space  ⊢ ↑(ph p) (x i) * (↑(ph r) a * (↑(ph q) (x j) * (↑(ph t) b * ↑f (update (update x j a) i b)))) = ↑(ph q) (x j) * (↑(ph r) a * (↑(ph p) (x i) * (↑(ph t) b * ↑f (update (update x j a) i b)))) -/ ring
lemma IPp (f) : 0≤IP f f := (BF_hi _ _ _).pos (.of_forall fun x => by simp [mul_self_nonneg])
lemma IPs (f g) : IP f g=IP g f := BF_sym ..
end

noncomputable section
open MeasureTheory Finset Real
set_option maxHeartbeats 200000
open Numerics
def g1 (f : DS Cf) (i) (m : ℕ → ℕ → ℝ) := ∑ p∈range 107,∑ r∈range 107,m p r*IP f (EO i p r f)
def g2 (f : DS Cf) (i j) (m : ℕ → ℕ → ℕ → ℕ → ℝ) := ∑ p∈range 107,∑ q∈range 107,∑ r∈range 107,∑ t∈range 107,m p q r t*IP f (EO i p r (EO j q t f))
def OO (w : ℕ → ℕ → ℝ) (i) (f : DS Cf) := ∑ p∈range 107,∑ r∈range 107,w p r•EO i p r f
lemma OOa (w i f g) : IP (OO w i f) g=∑ p∈range 107,∑ r∈range 107,w r p*IP f (EO i p r g) := by
  simp only [OO,LinearMap.map_sum₂,LinearMap.map_smul₂,EOa,smul_eq_mul]; /-> ⊢ ∑ x ∈ range 107, ∑ x_1 ∈ range 107, w x x_1 * (IP f) ((EO i x_1 x) g) = … -/ exact sum_comm
lemma OOp (s w i f) : PM s (OO w i f)=OO w (s i) (PM s f) := by simp only [OO,map_sum,map_smul,PME]
lemma OOn (w i f) : OO w i (-f)= -OO w i f := by simp [OO]
lemma OO0 (w i f) : g1 f i w=IP f (OO w i f) := by simp [OO,g1]
lemma OO1 (H : Facts) (w : ℕ → ℕ → ℝ) (i f) : g1 f i (fun p r => ∑ a∈range 107,w a p*w a r)=IP (OO w i f) (OO w i f) := by
  rw [OOa,g1]; sc p hp; simp only [sum_mul]; rw [sum_comm]; sc a ha
  --> p : ℕ;  hp : p < 107;  a : ℕ;  ha : a < 107
  --> ⊢ ∑ x ∈ range 107, w a p * w a x * (IP f) ((EO i p x) f) = w a p * (IP f) ((EO i p a) (OO w i f))
  simp only [OO,map_sum,map_smul]; rw [sum_comm,mul_sum]; sc r hr
  --> r : ℕ;  hr : r < 107
  --> ⊢ w a p * w a r * (IP f) ((EO i p r) f) = w a p * ∑ x ∈ range 107, w x r • (IP f) ((EO i p a) ((EO i x r) f))
  rw [sum_eq_single_of_mem a (mem_range.2 ha) fun b hb n => by simp [EOm H _ _ _ _ ha (mem_range.1 hb),n.symm]]
  --> ⊢ w a p * w a r * (IP f) ((EO i p r) f) = w a p * w a r • (IP f) ((EO i p a) ((EO i a r) f))
  simp [EOm H _ _ _ _ ha ha,mul_assoc]
lemma OO2' (w : ℕ → ℕ → ℝ) (i j f g) : IP (OO w i f) (OO w j g)=∑ p∈range 107,∑ q∈range 107,∑ r∈range 107,∑ t∈range 107,w r p*w q t*IP f (EO i p r (EO j q t g)) := by
  rw [OOa]; sc p h; rw [sum_comm]; /-> p : ℕ;  h : p < 107  ⊢ ∑ r ∈ range 107, w r p * (IP f) ((EO i p r) (OO w j g)) = ∑ y ∈ range 107, ∑ x ∈ range 107, ∑ t ∈ range 107, w y p * w x t * (IP f) ((EO i p y) ((EO j x t) g)) -/ simp only [OO,map_sum,map_smul,smul_eq_mul,mul_sum,mul_assoc]
lemma OO2 (w : ℕ → ℕ → ℝ) (i j f) : g2 f i j (fun p q r t => w r p*w q t)=IP (OO w i f) (OO w j f) := by rw [OO2',g2]
lemma OO3 (w : ℕ → ℕ → ℝ) {i j} (h : j≠i) (f) : g2 f i j (fun p q r t => w t p*w q r)=IP (OO w i f) (PM (Equiv.swap i j) (OO w i f)) := by
  rw [OOp,Equiv.swap_apply_left,OO2',g2]; sc p hp; sc q hq; rw [sum_comm]; /-> p : ℕ;  hp : p < 107;  q : ℕ;  hq : q < 107  ⊢ ∑ y ∈ range 107, ∑ x ∈ range 107, w y p * w q x * (IP f) ((EO i p x) ((EO j q y) f)) = ∑ r ∈ range 107, ∑ t ∈ range 107, w r p * w q t * (IP f) ((EO i p r) ((EO j q t) ((PM (Equiv.swap i j)) f))) -/ simp only [EOx h]
def L1 (f : DS Cf) : (ℕ → ℕ → ℝ) →ₗ[ℝ] ℝ := ⟨⟨fun m => ∑ i,g1 f i m,fun a b => by simp only [g1,Pi.add_apply,add_mul,sum_add_distrib]⟩,fun a b => by simp [g1,mul_sum,mul_assoc]⟩
def L2 (f : DS Cf) : (ℕ → ℕ → ℕ → ℕ → ℝ) →ₗ[ℝ] ℝ := ⟨⟨fun m => ∑ i,∑ j∈univ.erase i,g2 f i j m,fun a b => by simp only [g2,Pi.add_apply,add_mul,sum_add_distrib]⟩,fun a b => by simp only [g2,Pi.smul_apply,smul_eq_mul,RingHom.id_apply,mul_sum,mul_assoc]⟩
lemma L1e (f m) : L1 f m=∑ i,g1 f i m := rfl
lemma L2e (f m) : L2 f m=∑ i,∑ j∈univ.erase i,g2 f i j m := rfl
lemma sing (H : Facts) {f} (n : IP f f=1) (w : ℕ → ℕ → ℝ) (c : ℝ) : 0≤L1 f (fun p r => ∑ a∈range 107,w a p*w a r)+L2 f (fun p q r t => w r p*w q t)+2*(c*L1 f w)+c^2 := by
  simp only [L1e,L2e,OO1 H,OO2]; simp only [OO0]
  --> ⊢ 0 ≤ ∑ x, (IP (OO w x f)) (OO w x f) + ∑ x, ∑ x_1 ∈ univ.erase x, (IP (OO w x f)) (OO w x_1 f) + 2 * (c * ∑ x, (IP f) (OO w x f)) + c ^ 2
  have := IPp (∑ i,OO w i f+c•f)
  --> this : 0 ≤ (IP (∑ i, OO w i f + c • f)) (∑ i, OO w i f + c • f)
  rw [LinearMap.map_add₂,LinearMap.map_sum₂,LinearMap.map_smul₂] at this
  --> this : 0 ≤ ∑ i, (IP (OO w i f)) (∑ i, OO w i f + c • f) + c • (IP f) (∑ i, OO w i f + c • f)
  simp only [map_add,map_sum,map_smul,smul_eq_mul,n,sum_add_distrib,← mul_sum,IPs (OO _ _ _) f] at this
  --> this : 0 ≤ ∑ x, ∑ x_1, (IP (OO w x f)) (OO w x_1 f) + c * ∑ i, (IP f) (OO w i f) + c * (∑ i, (IP f) (OO w i f) + c * 1)
  simp only [sum_erase_eq_sub (mem_univ _),sum_sub_distrib]; /-> ⊢ 0 ≤ ∑ x, (IP (OO w x f)) (OO w x f) + (∑ x, ∑ x_1, (IP (OO w x f)) (OO w x_1 f) - ∑ x, (IP (OO w x f)) (OO w x f)) + 2 * (c * ∑ x, (IP f) (OO w x f)) + c ^ 2 -/ linarith
lemma opp (u : DS Cf) (i) (s : Finset (Fin 8)) (hi : i∉s) (h : ∀ j∈s,∀ k∈s,j≠k → PM (Equiv.swap j k) u= -u) : ∑ j∈s,IP u (PM (Equiv.swap i j) u)≤IP u u := by
  have e (j) (hj : j∈s) (k) (hk : k∈s) : IP (PM (Equiv.swap i j) u) (PM (Equiv.swap i k) u)=(if j=k then IP u u+IP u (PM (Equiv.swap i j) u) else 0)-IP u (PM (Equiv.swap i k) u) := by
    split_ifs with n
    --> n : j = k  ⊢ … = … - (IP u) ((PM (Equiv.swap i k)) u)
    · rw [n,PMi]; /-> ⊢ (IP u) u = (IP u) u + (IP u) ((PM (Equiv.swap i k)) u) - (IP u) ((PM (Equiv.swap i k)) u) -/ ring
    --> n : ¬j = k
    --> ⊢ (IP ((PM (Equiv.swap i j)) u)) ((PM (Equiv.swap i k)) u) = 0 - (IP u) ((PM (Equiv.swap i k)) u)
    have : Equiv.swap i j*Equiv.swap i k=Equiv.swap i k*Equiv.swap j k := by
      have a : i≠j := by grind
      have b : i≠k := by grind
      clear hi hj hk h; revert i j k; /-> ⊢ ∀ (i j k : Fin 8), ¬j = k → i ≠ j → i ≠ k → Equiv.swap i j * Equiv.swap i k = Equiv.swap i k * Equiv.swap j k -/ decide +kernel
    rw [← PMi (Equiv.swap i j),PMm,PMm,this,Equiv.swap_mul_self,← PMm,h j hj k hk n,map_neg,map_neg,zero_sub]; /-> ⊢ -(IP ((PM 1) u)) ((PM (Equiv.swap i k)) u) = -(IP u) ((PM (Equiv.swap i k)) u) -/ rfl
  have := IPp (u-∑ j∈s,PM (Equiv.swap i j) u)
  --> this : 0 ≤ (IP (u - ∑ j ∈ s, (PM (Equiv.swap i j)) u)) (u - ∑ j ∈ s, (PM (Equiv.swap i j)) u)
  rw [LinearMap.map_sub₂,LinearMap.map_sum₂] at this
  --> this : 0 ≤ (IP u) … - ∑ i_1 ∈ s, (IP ((PM (Equiv.swap i i_1)) u)) …
  simp +contextual only [map_sub,map_sum,e,IPs (PM _ _) u] at this
  --> this : 0 ≤ (IP u) u - ∑ x ∈ s, (IP u) ((PM (Equiv.swap i x)) u) - ∑ x ∈ s, ((IP u) ((PM (Equiv.swap i x)) u) - ∑ x_1 ∈ s, ((if x = x_1 then (IP u) u + (IP u) ((PM (Equiv.swap i x_1)) u) else 0) - (IP u) ((PM (Equiv.swap i x_1)) u)))
  simp +contextual only [sum_sub_distrib,sum_ite_eq,if_true,sum_add_distrib,sum_const,nsmul_eq_mul] at this
  --> this : 0 ≤ … - (∑ x ∈ s, (IP u) ((PM (Equiv.swap i x)) u) - (↑(#s) * (IP u) u + ∑ x ∈ s, (IP u) ((PM (Equiv.swap i x)) u) - ↑(#s) * ∑ x ∈ s, (IP u) ((PM (Equiv.swap i x)) u)))
  nlinarith [s.card.cast_nonneg (α:=ℝ)]
lemma trip (H : Facts) {f : DS Cf} (P : Pauli 5 f.1) (w : ℕ → ℕ → ℝ) : 0≤3*L1 f (fun p r => ∑ a∈range 107,w a p*w a r)-L2 f (fun p q r t => w r p*w q t)-2*L2 f (fun p q r t => w t p*w q r) := by
  have p (i j : Fin 8) (n : i≠j) (h : i.1<5 ↔ j.1<5) : PM (Equiv.swap i j) f= -f := by ext x; /-> x : Cf  ⊢ ↑((PM (Equiv.swap i j)) f) x = ↑(-f) x -/ exact P i j n h x
  let s (i : Fin 8) : ℝ := if i.1<5 then 1 else -1
  have ss (i j) (x : ℝ) : s i*(s j*x)=if (i.1<5 ↔ j.1<5) then x else -x := by by_cases a : i.1<5 <;> by_cases b : j.1<5 <;> simp [s,a,b]
  refine (IPp (∑ i,s i•OO w i f)).trans ?_
  --> ⊢ (IP (∑ i, s i • OO w i f)) (∑ i, s i • OO w i f) ≤ …
  rw [bil,L1e,L2e,L2e,mul_sum,mul_sum,← sum_sub_distrib,← sum_sub_distrib]; refine sum_le_sum fun i _ => ?_
  --> i : Fin 8;  x✝ : i ∈ univ
  --> ⊢ s i * ∑ j, s j * (IP (OO w i f)) (OO w j f) ≤ ((3 * g1 f i …) - ∑ j ∈ univ.erase i, g2 f i j fun p q r t => w r p * w q t) - 2 * ∑ j ∈ univ.erase i, g2 f i j fun p q r t => w t p * w q r
  have o := opp (OO w i f) i ((univ.erase i).filter fun j => ¬(i.1<5 ↔ j.1<5)) (by simp) fun j hj k hk n => by
    --> j : Fin 8;  hj : j ∈ {j ∈ univ.erase i | ¬(↑i < 5 ↔ ↑j < 5)};  k : Fin 8
    --> hk : k ∈ {j ∈ univ.erase i | ¬(↑i < 5 ↔ ↑j < 5)};  n : j ≠ k
    --> ⊢ (PM (Equiv.swap j k)) (OO w i f) = -OO w i f
    simp only [mem_filter,mem_erase] at hj hk
    --> hj : (j ≠ i ∧ j ∈ univ) ∧ ¬(↑i < 5 ↔ ↑j < 5);  hk : (k ≠ i ∧ k ∈ univ) ∧ ¬(↑i < 5 ↔ ↑k < 5)
    rw [OOp,p j k n (by have := hj.2; have := hk.2; omega),OOn,Equiv.swap_apply_of_ne_of_ne hj.1.1.symm hk.1.1.symm]
  --> o : ∑ j ∈ univ.erase i with ¬(↑i < 5 ↔ ↑j < 5), (IP (OO w i f)) ((PM (Equiv.swap i j)) (OO w i f)) ≤ (IP (OO w i f)) (OO w i f)
  have e (j) (h : j∈univ.erase i) : s i*(s j*IP (OO w i f) (OO w j f))=2*(if ¬(i.1<5 ↔ j.1<5) then IP (OO w i f) (PM (Equiv.swap i j) (OO w i f)) else 0)-g2 f i j (fun p q r t => w r p*w q t)-2*g2 f i j (fun p q r t => w t p*w q r) := by
    have n := ne_of_mem_erase h
    --> n : j ≠ i
    rw [ss,OO2,OO3 w n]; split_ifs with k
    --> k : ↑i < 5 ↔ ↑j < 5  ⊢ (IP (OO w i f)) (OO w j f) = 2 * 0 - (IP (OO w i f)) (OO w j f) - 2 * …
    · rw [OOp,p i j n.symm k,OOn,Equiv.swap_apply_left,map_neg]; /-> ⊢ (IP (OO w i f)) (OO w j f) = 2 * 0 - (IP (OO w i f)) (OO w j f) - 2 * -(IP (OO w i f)) (OO w j f) -/ ring
    --> k : ¬(↑i < 5 ↔ ↑j < 5)
    --> ⊢ -(IP (OO w i f)) (OO w j f) = 2 * … - (IP (OO w i f)) (OO w j f) - 2 * (IP (OO w i f)) ((PM (Equiv.swap i j)) (OO w i f))
    · ring
  rw [mul_sum,← add_sum_erase _ _ (mem_univ i),sum_congr rfl e,ss,if_pos Iff.rfl,OO1 H]
  --> ⊢ (IP (OO w i f)) (OO w i f) + ∑ x ∈ univ.erase i, (((2 * if ¬(↑i < 5 ↔ ↑x < 5) then (IP (OO w i f)) ((PM (Equiv.swap i x)) (OO w i f)) else 0) - g2 f i x fun p q r t => w r p * w q t) - 2 * g2 f i x fun p q r t => w t p * w q r) ≤ (3 * (IP (OO w i f)) (OO w i f) - …) - …
  rw [sum_filter] at o; simp only [sum_sub_distrib,← mul_sum]; linarith
def QO (i) (f : DS Cf) := f-∑ p∈range 107,EO i p p f
lemma QOi (H : Facts) (i f g) : IP (QO i f) (QO i g)=IP f (QO i g) := by
  rw [QO,LinearMap.map_sub₂,LinearMap.map_sum₂,sum_eq_zero,sub_zero]
  --> ⊢ ∀ x ∈ range 107, (IP ((EO i x x) f)) (QO i g) = 0
  intro p hp; rw [EOa,QO,map_sub,map_sum,sum_congr rfl fun q hq => EOm H i p q g (mem_range.1 hp) (mem_range.1 hq)]; /-> p : ℕ;  hp : p ∈ range 107  ⊢ (IP f) ((EO i p p) g - ∑ q ∈ range 107, (if p = q then 1 else 0) • (EO i p q) g) = 0 -/ simp [mem_range.1 hp]
lemma QO1 (H : Facts) (i f) : IP (QO i f) (QO i f)=IP f f-g1 f i dl := by
  rw [QOi H,QO,map_sub,map_sum,sub_right_inj,g1]; sc p h; /-> p : ℕ;  h : p < 107  ⊢ (IP f) ((EO i p p) f) = ∑ r ∈ range 107, dl p r * (IP f) ((EO i p r) f) -/ simp [dle,h]
lemma QO2 (H : Facts) {i j} (h : j≠i) (f m) : g1 (QO j f) i m=g1 f i m-g2 f i j (fun p q r t => m p r*dl q t) := by
  rw [g1,g1,g2,← sum_sub_distrib]; sc p hp; rw [sum_comm,← sum_sub_distrib]; sc r hr
  --> p : ℕ;  hp : p < 107;  r : ℕ;  hr : r < 107
  --> ⊢ m p r * (IP (QO j f)) ((EO i p r) (QO j f)) = m p r * (IP f) ((EO i p r) f) - ∑ x ∈ range 107, ∑ t ∈ range 107, m p r * dl x t * (IP f) ((EO i p r) ((EO j x t) f))
  have : EO i p r (QO j f)=QO j (EO i p r f) := by simp only [QO,map_sub,map_sum,EOc h]
  rw [this,QOi H,QO,map_sub,map_sum,mul_sub,sub_right_inj,mul_sum]; sc q hq; /-> q : ℕ;  hq : q < 107  ⊢ m p r * (IP f) ((EO j q q) ((EO i p r) f)) = ∑ t ∈ range 107, m p r * dl q t * (IP f) ((EO i p r) ((EO j q t) f)) -/ simp [dle,hq,EOc h]
def ww (e b k p r : ℕ) := gv e p r b*GF (gix e p r b) k
lemma GGe (e p r q t) : GG e p r q t=∑ b∈range (gN e),∑ k∈range (grk (gsrc e b)),ww e b k p r*ww e b k q t := by
  have a (s i j) : GM s i j=GD s i j := by
    rw [GM]; split_ifs with h; rw [Numerics.GT,h.1,if_pos (by omega),Nat.sub_sub_self h.2.2]; /-> h : ¬(grs i = s ∧ gof s ≤ j ∧ j ≤ i)  ⊢ GD s i j = GD s i j -/ rfl
  have c (s i j) : GD s (max i j) (min i j)=GD s i j := by rcases le_total i j with h|h <;> simp [h,GD,mul_comm]
  rw [GG]; sc b hb; rw [a,c,GD]; unfold ww gv
  --> b : ℕ;  hb : b < gN e
  --> ⊢ (if gon e p r b = 1 ∧ gon e q t b = 1 then gw e p r b * gw e q t b * ∑ k ∈ range (grk (gsrc e b)), GF (gix e p r b) k * GF (gix e q t b) k else 0) = ∑ k ∈ range (grk (gsrc e b)), (if gon e p r b = 1 then gw e p r b else 0) * GF (gix e p r b) k * ((if gon e q t b = 1 then gw e q t b else 0) * GF (gix e q t b) k)
  by_cases h : gon e p r b=1 <;> by_cases k : gon e q t b=1 <;> simp [h,k]
  --> h : gon e p r b = 1;  k : gon e q t b = 1
  --> ⊢ … = ∑ x ∈ range (grk (gsrc e b)), gw e p r b * GF (gix e p r b) x * (gw e q t b * GF (gix e q t b) x)
  rw [mul_sum]; sc k h; /-> k : ℕ;  h : k < grk (gsrc e b)  ⊢ gw e p r b * gw e q t b * (GF (gix e p r b) k * GF (gix e q t b) k) = gw e p r b * GF (gix e p r b) k * (gw e q t b * GF (gix e q t b) k) -/ ring
lemma many (H : Facts) {f : DS Cf} (P : Pauli 5 f.1) (n : IP f f=1) : 0≤L1 f XX+L2 f ZZ+56*lam+8*nu+∑ b∈range (gN 0),∑ k∈range (grk (gsrc 0 b)),gk b k^2 := by
  obtain ⟨l0,n0,Y,-⟩ := fa3 H
  --> l0 : 0 ≤ lam;  n0 : 0 ≤ nu;  Y : psd 107 fun i j => Yd i j
  have a := sum_nonneg (s:=range (gN 0)) fun b _ => sum_nonneg (s:=range (grk (gsrc 0 b))) fun k _ => sing H n (ww 0 b k) (gk b k)
  --> a : 0 ≤ ∑ i ∈ range (gN 0), ∑ i_1 ∈ range (grk (gsrc 0 i)), ((((L1 f) fun p r => ∑ a ∈ range 107, ww 0 i i_1 a p * ww 0 i i_1 a r) + (L2 f) fun p q r t => ww 0 i i_1 r p * ww 0 i i_1 q t) + 2 * (gk i i_1 * (L1 f) (ww 0 i i_1)) + gk i i_1 ^ 2)
  have b := sum_nonneg (s:=range (gN 1)) fun b _ => sum_nonneg (s:=range (grk (gsrc 1 b))) fun k _ => trip H P (ww 1 b k)
  --> b : 0 ≤ ∑ i ∈ range (gN 1), ∑ i_1 ∈ range (grk (gsrc 1 i)), (((3 * (L1 f) fun p r => ∑ a ∈ range 107, ww 1 i i_1 a p * ww 1 i i_1 a r) - (L2 f) fun p q r t => ww 1 i i_1 r p * ww 1 i i_1 q t) - 2 * (L2 f) fun p q r t => ww 1 i i_1 t p * ww 1 i i_1 q r)
  simp only [sum_add_distrib,sum_sub_distrib,← mul_sum] at a b
  --> a : 0 ≤ ((∑ x ∈ range (gN 0), ∑ x_1 ∈ range (grk (gsrc 0 x)), (L1 f) fun p r => ∑ a ∈ range 107, ww 0 x x_1 a p * ww 0 x x_1 a r) + ∑ x ∈ range (gN 0), ∑ x_1 ∈ range (grk (gsrc 0 x)), (L2 f) fun p q r t => ww 0 x x_1 r p * ww 0 x x_1 q t) + 2 * ∑ i ∈ range (gN 0), ∑ i_1 ∈ range (grk (gsrc 0 i)), gk i i_1 * (L1 f) (ww 0 i i_1) + ∑ x ∈ range (gN 0), ∑ x_1 ∈ range (grk (gsrc 0 x)), gk x x_1 ^ 2
  --> b : 0 ≤ ((3 * ∑ i ∈ range (gN 1), ∑ i_1 ∈ range (grk (gsrc 1 i)), …) - ∑ x ∈ range (gN 1), ∑ x_1 ∈ range (grk (gsrc 1 x)), (L2 f) fun p q r t => ww 1 x x_1 r p * ww 1 x x_1 q t) - 2 * ∑ i ∈ range (gN 1), ∑ i_1 ∈ range (grk (gsrc 1 i)), …
  have y (f i) : 0≤g1 f i Yd := by
    have q := (sp1 i).qf w8 (range 107) ph Yd f
    --> q : HI (fun z => QF (range 107) (fun p => ((BF ⋯) (ph p)) ((sp1 i).sl f z)) Yd) (∑ p ∈ range 107, ∑ r ∈ range 107, Yd p r * ((BF w8) f) (((sp1 i).op (ph p) (ph r)) f))
    have Y2 : ∀ v : ℕ → ℝ,0≤QF (range 107) v Yd := Y
    have r := q.pos (.of_forall fun z => Y2 (fun p => BF w1 (ph p) ((sp1 i).sl f z)))
    --> r : 0 ≤ ∑ p ∈ range 107, ∑ r ∈ range 107, Yd p r * ((BF w8) f) (((sp1 i).op (ph p) (ph r)) f)
    rw [g1]; unfold IP EO; /-> ⊢ 0 ≤ ∑ p ∈ range 107, ∑ r ∈ range 107, Yd p r * ((BF w8) f) (((sp1 i).op (ph p) (ph r)) f) -/ with_reducible exact r
  have S {F : Fin 8 → Fin 8 → ℝ} (h : ∀ i j,j≠i → 0≤F i j) : 0≤∑ i,∑ j∈univ.erase i,F i j := sum_nonneg fun i _ => sum_nonneg fun j k => h i j (ne_of_mem_erase k)
  have c := S (F:=fun i j => g1 f i Yd-g2 f i j fun p q r t => Yd p r*dl q t) fun i j h => (y (QO j f) i).trans_eq (QO2 H h f Yd)
  --> c : 0 ≤ ∑ i, ∑ j ∈ univ.erase i, (g1 f i Yd - g2 f i j fun p q r t => Yd p r * dl q t)
  have d := S (F:=fun i j => 1-g1 f j dl-(g1 f i dl-g2 f i j fun p q r t => dl p r*dl q t)) fun i j h => (IPp (QO i (QO j f))).trans_eq (by rw [QO1 H,QO1 H,QO2 H h,n])
  --> d : 0 ≤ ∑ i, ∑ j ∈ univ.erase i, (1 - g1 f j dl - (g1 f i dl - g2 f i j fun p q r t => dl p r * dl q t))
  have e := sum_nonneg (s:=univ) fun i _ => (IPp _).trans_eq (QO1 H i f)
  --> e : 0 ≤ ∑ i, ((IP f) f - g1 f i dl)
  simp only [sum_sub_distrib,← L2e,n] at c d e
  --> c : 0 ≤ ∑ x, ∑ x_1 ∈ univ.erase x, g1 f x Yd - (L2 f) fun p q r t => Yd p r * dl q t
  --> d : 0 ≤ ∑ x, ∑ x ∈ univ.erase x, 1 - ∑ x, ∑ x ∈ univ.erase x, g1 f x dl - (∑ x, ∑ x_1 ∈ univ.erase x, g1 f x dl - (L2 f) fun p q r t => dl p r * dl q t)
  --> e : 0 ≤ ∑ x, 1 - ∑ x, g1 f x dl
  simp [← mul_sum,← L1e] at c d e
  --> c : ((L2 f) fun p q r t => Yd p r * dl q t) ≤ 7 * (L1 f) Yd
  --> d : 7 * (L1 f) dl ≤ 8 * 7 - (8 * (L1 f) dl - (L1 f) dl) + (L2 f) fun p q r t => dl p r * dl q t
  --> e : (L1 f) dl ≤ 8
  have X : XX=(∑ b∈range (gN 0),∑ k∈range (grk (gsrc 0 b)),fun p r => ∑ a∈range 107,ww 0 b k a p*ww 0 b k a r)+(3:ℝ)•(∑ b∈range (gN 1),∑ k∈range (grk (gsrc 1 b)),fun p r => ∑ a∈range 107,ww 1 b k a p*ww 1 b k a r)+(2:ℝ)•(∑ b∈range (gN 0),∑ k∈range (grk (gsrc 0 b)),gk b k•ww 0 b k)+(7:ℝ)•Yd-(14*lam+nu)•dl := by
    ext p r; simp only [XX,Pi.add_apply,Pi.sub_apply,Pi.smul_apply,Finset.sum_apply,smul_eq_mul,sum_add_distrib,← mul_sum,GGe,sum_comm (s:=range 107)]; /-> p r : ℕ  ⊢ (long) -/ simp only [ww]
  have Z : ZZ=(∑ b∈range (gN 0),∑ k∈range (grk (gsrc 0 b)),fun p q r t => ww 0 b k r p*ww 0 b k q t)-(∑ b∈range (gN 1),∑ k∈range (grk (gsrc 1 b)),fun p q r t => ww 1 b k r p*ww 1 b k q t)-(2:ℝ)•(∑ b∈range (gN 1),∑ k∈range (grk (gsrc 1 b)),fun p q r t => ww 1 b k t p*ww 1 b k q r)-(fun p q r t => Yd p r*dl q t)+lam•(fun p q r t => dl p r*dl q t) := by
    ext p q r t; /-> p q r t : ℕ  ⊢ ZZ p q r t = (… + …) p q r t -/ simp only [ZZ,Pi.add_apply,Pi.sub_apply,Pi.smul_apply,Finset.sum_apply,smul_eq_mul,GGe,mul_assoc]
  rw [X,Z]; simp only [map_add,map_sub,map_smul,map_sum,smul_eq_mul]
  linear_combination a+b+c+lam*d+nu*e
end

noncomputable section
open MeasureTheory Finset Real
set_option maxHeartbeats 200000
set_option maxRecDepth 5000
open Numerics
lemma lower (H : Facts) {ψ} (h : states.IsState ψ) : 14/2.874-8*1.175-56*lam-8*nu-∑ b∈range (gN 0),∑ k∈range (grk (gsrc 0 b)),gk b k^2≤ states.energy ψ := by
  obtain ⟨s,c,⟨P,-⟩,n⟩ := h
  --> s : ContDiff ℝ (↑⊤) ψ;  c : HasCompactSupport ψ;  n : ∫ (x : Fin 8 → Space), ψ x ^ 2 = 1
  --> P : (molecule 8 5 nuclei).Allowed ψ
  obtain ⟨f,rfl⟩ : ∃ f : DS Cf,f.1=ψ := ⟨⟨ψ,Dec.cs s.continuous c⟩,rfl⟩
  --> ⊢ … ≤ states.energy ↑f
  obtain ⟨d,hd⟩ : ∃ d : Fin 8 → Fin 3 → DS Cf,∀ i k x,(d i k).1 x=fderiv ℝ f.1 x (Pi.single i (ek k)) :=
    ⟨fun i k => ⟨_,Dec.cs ((s.continuous_fderiv (by simp)).clm_apply continuous_const) (c.fderiv_apply ℝ (Pi.single i (ek k)))⟩,fun _ _ _ => rfl⟩
  replace n : IP f f=1 := by simpa only [BF_ap,one_mul,pow_two] using n
  have E := (enHI (BF_hi w8 f f) (fun i k => BF_hi w8 (d i k) (d i k)) (fun i z => BF_hi (wN i (nuc z)) f f) (V:=fun i j => ∫ x : Cf,‖x i-x j‖⁻¹*(f.1 x*f.1 x)) fun i j h => ⟨(BF_hi (wE i j h.ne') f f).1,rfl⟩).2
  --> E : ∫ (x : Cf), (fun x => ∑ i, ∑ k, ↑(d i k) x ^ 2 / 2 + states.potential x * ↑f x ^ 2) x = ∑ i, (1 / 2 * ∑ k, ((BF w8) (d i k)) (d i k) - 7 * ((BF ⋯) f) f - 2 * ((BF ⋯) f) f + ∑ j < i, ∫ (x : Cf), ‖x i - x j‖⁻¹ * (↑f x * ↑f x)) + 14 / 2.874 * ((BF w8) f) f
  refine le_of_le_of_eq ?_ (E.symm.trans (by simp only [Particles.energy,kinetic,hd,ek,show ∀ i,states.mass i=1 from fun _ => rfl,mul_one]))
  --> ⊢ … ≤ ∑ i, (1 / 2 * ∑ k, ((BF w8) (d i k)) (d i k) - 7 * ((BF ⋯) f) f - 2 * ((BF ⋯) f) f + ∑ j < i, ∫ (x : Cf), ‖x i - x j‖⁻¹ * (↑f x * ↑f x)) + 14 / 2.874 * ((BF w8) f) f
  have A (i : Fin 8) : g1 f i XX≤1/2*∑ k,BF w8 (d i k) (d i k)-7*BF (wN i (nuc 0)) f f-2*BF (wN i (nuc 1)) f f+1.175*BF w8 f f := by
    have a (f) := (sp1 i).bf w8 w1 (fun _ _ => rfl) f f
    --> a : ∀ (f : ↥(DS (Fin (7 + 1) → Space))), HI (fun z => ((BF ⋯) ((sp1 i).sl f z)) ((sp1 i).sl f z)) (((BF w8) f) f)
    have b (c) := (sp1 i).bf (wN i c) (wC c) (by simp [sp1e]) f f
    --> b : ∀ (c : Space), HI (fun z => ((BF ⋯) ((sp1 i).sl f z)) ((sp1 i).sl f z)) (((BF ⋯) f) f)
    rw [g1]; unfold IP EO
    --> ⊢ ∑ p ∈ range 107, ∑ r ∈ range 107, XX p r * ((BF w8) f) (((sp1 i).op (ph p) (ph r)) f) ≤ …
    have q := (sp1 i).qf w8 (range 107) ph XX f
    --> q : HI (fun z => QF (range 107) (fun p => ((BF ⋯) (ph p)) ((sp1 i).sl f z)) XX) (∑ p ∈ range 107, ∑ r ∈ range 107, XX p r * ((BF w8) f) (((sp1 i).op (ph p) (ph r)) f))
    have r := ((((HI.sum univ fun k _ => a (d i k)).cm (1/2)).sub ((b (nuc 0)).cm 7)).sub ((b (nuc 1)).cm 2)).add ((a f).cm 1.175)
    --> r : HI (fun x => 1 / 2 * ∑ i_1, ((BF ⋯) ((sp1 i).sl (d i i_1) x)) ((sp1 i).sl (d i i_1) x) - 7 * ((BF ⋯) ((sp1 i).sl f x)) ((sp1 i).sl f x) - 2 * ((BF ⋯) ((sp1 i).sl f x)) ((sp1 i).sl f x) + 1.175 * ((BF ⋯) ((sp1 i).sl f x)) ((sp1 i).sl f x)) (1 / 2 * ∑ i_1, ((BF w8) (d i i_1)) (d i i_1) - 7 * ((BF ⋯) f) f - 2 * ((BF ⋯) f) f + 1.175 * ((BF w8) f) f)
    have o (g : DS Space) (e : Fin 3 → DS Space) (m : (g,e)∈G1) := oneb H ⟨(g,e),m⟩
    --> o : ∀ (g : ↥(DS Space)) (e : Fin 3 → ↥(DS Space)) (m : (g, e) ∈ G1), QF (range 107) (fun p => ((BF ⋯) (ph p)) (j0 ⟨(g, e), m⟩)) XX ≤ q1 ⟨(g, e), m⟩
    have e0 (g e m) : j0 (⟨(g,e),m⟩ : G1)=g := rfl
    have e1 (k g e m) : j1 k (⟨(g,e),m⟩ : G1)=e k := rfl
    simp only [q1,KE,e0,e1] at o
    --> o : ∀ (g : ↥(DS Space)) (e : Fin 3 → ↥(DS Space)), (g, e) ∈ G1 → QF (range 107) (fun p => ((BF ⋯) (ph p)) g) XX ≤ 1 / 2 * ∑ x, ((BF AF._proof_3) (e x)) (e x) - 7 * ((BF q1._proof_1) g) g - 2 * ((BF q1._proof_2) g) g + 1.175 * ((BF AF._proof_3) g) g
    have t := q.le r
    refine le_trans (le_of_eq ?_) (t (.of_forall fun z => ?_))
    --> ⊢ … = ∑ p ∈ range 107, ∑ r ∈ range 107, XX p r * ((BF w8) f) (((sp1 i).op (ph p) (ph r)) f)
    · with_reducible refine sum_congr rfl fun p _ => sum_congr rfl fun r _ => ?_
      --> p : ℕ;  x✝¹ : p ∈ range 107;  r : ℕ;  x✝ : r ∈ range 107
      --> ⊢ XX p r * ((BF w8) f) (((sp1 i).op (ph p) (ph r)) f) = XX p r * ((BF w8) f) (((sp1 i).op (ph p) (ph r)) f)
      rfl
    --> z : Fin 7 → Space
    --> ⊢ QF (range 107) (fun p => ((BF ⋯) (ph p)) ((sp1 i).sl f z)) XX ≤ 1 / 2 * ∑ i_1, ((BF ⋯) ((sp1 i).sl (d i i_1) z)) ((sp1 i).sl (d i i_1) z) - 7 * ((BF ⋯) ((sp1 i).sl f z)) ((sp1 i).sl f z) - 2 * ((BF ⋯) ((sp1 i).sl f z)) ((sp1 i).sl f z) + 1.175 * ((BF ⋯) ((sp1 i).sl f z)) ((sp1 i).sl f z)
    have o2 := o ((sp1 i).sl f z) (fun k => (sp1 i).sl (d i k) z)
    --> o2 : ((sp1 i).sl f z, fun k => (sp1 i).sl (d i k) z) ∈ G1 → QF (range 107) (fun p => ((BF ⋯) (ph p)) ((sp1 i).sl f z)) XX ≤ 1 / 2 * ∑ x, ((BF AF._proof_3) ((sp1 i).sl (d i x) z)) ((sp1 i).sl (d i x) z) - 7 * ((BF q1._proof_1) ((sp1 i).sl f z)) ((sp1 i).sl f z) - 2 * ((BF q1._proof_2) ((sp1 i).sl f z)) ((sp1 i).sl f z) + 1.175 * ((BF AF._proof_3) ((sp1 i).sl f z)) ((sp1 i).sl f z)
    refine o2 ?_
    --> ⊢ ((sp1 i).sl f z, fun k => (sp1 i).sl (d i k) z) ∈ G1
    intro k y _
    --> k : Fin 3;  y : Space;  a✝ : y ∈ Set.univ
    --> ⊢ LD k (↑….1) (↑(((sp1 i).sl f z, fun k => (sp1 i).sl (d i k) z).2 k) y) y
    simp only [LD,Spl.sl,hd,sp1e]
    --> ⊢ HasDerivAt (fun t => ↑f (i.insertNth (y + t • ek k) z)) ((fderiv ℝ (↑f) (i.insertNth y z)) (Pi.single i (ek k))) 0
    refine HasDerivAt.congr_of_eventuallyEq ((s.differentiable (by simp) _).hasFDerivAt.hasLineDerivAt _) (.of_forall fun t => congrArg f.1 ?_)
    --> t : ℝ  ⊢ i.insertNth (y + t • ek k) z = i.insertNth y z + t • Pi.single i (ek k)
    funext j; /-> j : Fin (7 + 1)  ⊢ i.insertNth (y + t • ek k) z j = (i.insertNth y z + t • Pi.single i (ek k)) j -/ refine Fin.succAboveCases i ?_ (fun j => ?_) j <;> simp
  have B (i j : Fin 8) (h : j≠i) : g2 f i j ZZ+g2 f j i ZZ≤∫ x : Cf,‖x i-x j‖⁻¹*(f.1 x*f.1 x) := by
    have : g2 f j i ZZ=g2 f i j fun p q r t => ZZ q p t r := by
      rw [g2,g2,sum_comm]; sc p hp; sc q hq; rw [sum_comm]; /-> p : ℕ;  hp : p < 107;  q : ℕ;  hq : q < 107  ⊢ ∑ y ∈ range 107, ∑ x ∈ range 107, ZZ q p x y * (IP f) ((EO j q x) ((EO i p y) f)) = ∑ r ∈ range 107, ∑ t ∈ range 107, ZZ q p t r * (IP f) ((EO i p r) ((EO j q t) f)) -/ simp only [EOc h]
    rw [this,← BF_ap (wE i j h.symm)]; obtain ⟨j,rfl⟩ := Fin.exists_succAbove_eq h
    --> j : Fin 7;  h : i.succAbove j ≠ i
    --> this : g2 f (i.succAbove j) i ZZ = g2 f i (i.succAbove j) fun p q r t => ZZ q p t r
    --> ⊢ (g2 f i (i.succAbove j) ZZ + g2 f i (i.succAbove j) fun p q r t => ZZ q p t r) ≤ ((BF ⋯) f) f
    refine le_of_eq_of_le ?_ (((sp2 i j).qf w8 PP (fun a => ten (ph a.1) (ph a.2)) (fun a c => ZS a.1 a.2 c.1 c.2) f).le ((sp2 i j).bf (wE _ _ h.symm) wP (by simp [sp2e]) f f) (.of_forall fun z => twob H _))
    --> ⊢ … = ∑ p ∈ PP, ∑ r ∈ PP, ZS p.1 p.2 r.1 r.2 * ((BF w8) f) (((sp2 i j).op ((ten (ph p.1)) (ph p.2)) ((ten (ph r.1)) (ph r.2))) f)
    simp only [sPP,fun p q r t => (EO2 i j p q r t f).1,g2,ZS,add_mul,sum_add_distrib]
  have a := sum_le_sum (s:=univ) fun i _ => A i
  --> a : ∑ i, g1 f i XX ≤ ∑ i, (1 / 2 * ∑ k, ((BF w8) (d i k)) (d i k) - 7 * ((BF ⋯) f) f - 2 * ((BF ⋯) f) f + 1.175 * ((BF w8) f) f)
  have b := sum_le_sum (s:=univ) fun i _ => sum_le_sum (s:=Iio i) fun j h => B i j (mem_Iio.1 h).ne
  --> b : ∑ i, ∑ i_1 < i, (g2 f i i_1 ZZ + g2 f i_1 i ZZ) ≤ ∑ i, ∑ i_1 < i, ∫ (x : Cf), ‖x i - x i_1‖⁻¹ * (↑f x * ↑f x)
  have e : ∑ i,∑ j∈Iio i,(g2 f i j ZZ+g2 f j i ZZ)=L2 f ZZ := by
    simp only [sum_add_distrib,L2e]
    --> ⊢ ∑ x, ∑ x_1 < x, g2 f x x_1 ZZ + ∑ x, ∑ x_1 < x, g2 f x_1 x ZZ = ∑ i, ∑ j ∈ univ.erase i, g2 f i j ZZ
    rw [sum_comm' (f:=fun i j => g2 f j i ZZ) (t':=univ) (s':=fun j => Ioi j) (by simp),← sum_add_distrib]; sc i h
    --> i : Fin 8;  h : i ∈ univ
    --> ⊢ ∑ x < i, g2 f i x ZZ + ∑ x > i, g2 f i x ZZ = ∑ j ∈ univ.erase i, g2 f i j ZZ
    rw [← sum_union (disjoint_Ioi_Iio i).symm]; refine sum_congr ?_ fun _ _ => rfl; ext j; /-> j : Fin 8  ⊢ j ∈ Iio i ∪ Ioi i ↔ j ∈ univ.erase i -/ simp
  rw [e] at b; have m := many H P n
  --> b : (L2 f) ZZ ≤ ∑ i, ∑ i_1 < i, ∫ (x : Cf), ‖x i - x i_1‖⁻¹ * (↑f x * ↑f x)
  --> m : 0 ≤ (L1 f) XX + (L2 f) ZZ + 56 * lam + 8 * nu + ∑ b ∈ range (gN 0), ∑ k ∈ range (grk (gsrc 0 b)), gk b k ^ 2
  unfold IP at n
  --> n : ((BF w8) f) f = 1
  rw [← L1e,sum_add_distrib,n,sum_const,card_fin,nsmul_eq_mul] at a
  --> a : (L1 f) XX ≤ ∑ x, (1 / 2 * ∑ k, ((BF w8) (d x k)) (d x k) - 7 * ((BF ⋯) f) f - 2 * ((BF ⋯) f) f) + ↑8 * (1.175 * 1)
  rw [sum_add_distrib,n]; push_cast at a; /-> a : (L1 f) XX ≤ … + 8 * (1.175 * 1)  ⊢ … ≤ (∑ x, (1 / 2 * ∑ k, ((BF w8) (d x k)) (d x k) - 7 * ((BF ⋯) f) f - 2 * ((BF ⋯) f) f) + ∑ x, ∑ j < x, ∫ (x_1 : Cf), ‖x_1 x - x_1 j‖⁻¹ * (↑f x_1 * ↑f x_1)) + 14 / 2.874 * 1 -/ linarith only [a,b,m]
end

noncomputable section
open MeasureTheory Finset Real
set_option maxHeartbeats 200000
open Numerics
def CI (F : ℝ → Cf → ℝ) := ∃ a : ℝ → ℝ,Continuous a ∧ ∀ e,HI (F e) (a e)
lemma CI.add {F G} (h : CI F) (k : CI G) : CI fun e x => F e x+G e x := by
  obtain ⟨a,b,c⟩ := h; obtain ⟨d,e,f⟩ := k; /-> a : ℝ → ℝ;  b : Continuous a;  c : ∀ (e : ℝ), HI (F e) (a e);  d : ℝ → ℝ;  e : Continuous d;  f : ∀ (e : ℝ), HI (G e) (d e) -/ exact ⟨_,b.add e,fun t => (c t).add (f t)⟩
lemma CI.sum {n} {F : Fin n → ℝ → Cf → ℝ} (h : ∀ i,CI (F i)) : CI fun e x => ∑ i,F i e x := by
  choose a b c using h; /-> a : Fin n → ℝ → ℝ;  b : ∀ (i : Fin n), Continuous (a i);  c : ∀ (i : Fin n) (e : ℝ), HI (F i e) (a i e) -/ exact ⟨fun e => ∑ i,a i e,by fun_prop,fun e => HI.sum _ fun i _ => c i e⟩
lemma CI.cg {F G} (h : CI F) (k : ∀ e x,F e x=G e x) : CI G := by rwa [← funext₂ k]
lemma CI.base {a b g : Cf → ℝ} (ha : Continuous a) (hb : Continuous b) (s : HasCompactSupport a) (i : Integrable g) (n : ℕ) : CI fun e x => e^n*(a (e•x)*b (e•x)*g x) := by
  obtain ⟨C,h⟩ := (ha.mul hb).bounded_above_of_compact_support s.mul_right
  --> C : ℝ;  h : ∀ (x : Cf), ‖(a * b) x‖ ≤ C
  have I (e : ℝ) : Integrable fun x => a (e•x)*b (e•x)*g x := i.bdd_mul (Continuous.aestronglyMeasurable (by fun_prop)) (.of_forall fun x => h (e•x))
  refine ⟨fun e => e^n*∫ x,a (e•x)*b (e•x)*g x,(continuous_pow n).mul ?_,fun e => HI.cm ⟨I e,rfl⟩ _⟩
  --> ⊢ Continuous fun e => ∫ (x : Cf), a (e • x) * b (e • x) * g x
  exact continuous_of_dominated (fun e => (I e).1) (fun e => .of_forall fun x => norm_mul_le_of_le (h (e•x)) le_rfl) (i.norm.const_mul C) (.of_forall fun x => by fun_prop)
def pD8 (f : Cf → ℝ) (i : Fin 8) (k : Fin 3) (x : Cf) := fderiv ℝ f x (Pi.single i (ek k))
def eD (f : Cf → ℝ) (x : Cf) := ∑ i,∑ k,pD8 f i k x^2/2+states.potential x*f x^2
lemma eDe (f) : states.energy f=∫ x,eD f x := by
  have m : states.mass=fun _ => 1 := rfl
  --> m : states.mass = fun x => 1
  simp only [Particles.energy,kinetic,m,mul_one,eD,pD8,ek]
def Oz (g : Space → Space) := (∀ x,g x 2=x 2) ∧ ∀ x y,g x 0*g y 0+g x 1*g y 1=x 0*y 0+x 1*y 1
def Good (f : Cf → ℝ) := Pauli 5 f ∧ PureSpin 5 f ∧ ∀ g,Oz g → ∀ x,f (g∘x)=f x
lemma Good.al {f} (h : Good f) : states.Allowed f := by
  have r (t) : Oz (rotateAboutZ t) := ⟨fun _ => rfl,fun x y => by simp [rotateAboutZ]; /-> t : ℝ;  x y : Space  ⊢ (cos t * x.ofLp 0 - sin t * x.ofLp 1) * (cos t * y.ofLp 0 - sin t * y.ofLp 1) + (sin t * x.ofLp 0 + cos t * x.ofLp 1) * (sin t * y.ofLp 0 + cos t * y.ofLp 1) = x.ofLp 0 * y.ofLp 0 + x.ofLp 1 * y.ofLp 1 -/ linear_combination (x 0*y 0+x 1*y 1)*sin_sq_add_cos_sq t⟩
  refine ⟨h.1,h.2.1,fun t x => ?_,fun x => ?_⟩
  --> t : ℝ;  x : Fin 8 → Space
  --> ⊢ f (rotateAboutZ t ∘ x) + f (rotateAboutZ (-t) ∘ x) = 2 * cos (↑0 * t) * f x
  · rw [h.2.2 _ (r _),h.2.2 _ (r _)]; /-> ⊢ f x + f x = 2 * cos (↑0 * t) * f x -/ simp [two_mul]
  --> x : Fin 8 → Space  ⊢ f ((fun r => !₂[r.ofLp 0, -r.ofLp 1, r.ofLp 2]) ∘ x) = 1 * f x
  · rw [h.2.2 _ (by simp [Oz]),one_mul]
lemma Good.mul {f} (h : Good f) (a : ℝ → ℝ) : Good fun x => a (∑ i,‖x i‖^2)*f x := by
  have p (x : Cf) (s : Equiv.Perm (Fin 8)) : ∑ i,‖(x∘s) i‖^2=∑ i,‖x i‖^2 := Equiv.sum_comp s fun i => ‖x i‖^2
  refine ⟨fun i j a b x => ?_,fun j b x => ?_,fun g o x => ?_⟩
  --> i j : Fin 8;  a : i ≠ j;  b : ↑i < 5 ↔ ↑j < 5;  x : Fin 8 → Space
  --> ⊢ (fun x => a✝ (∑ i, ‖x i‖ ^ 2) * f x) (x ∘ ⇑(Equiv.swap i j)) = -(fun x => a✝ (∑ i, ‖x i‖ ^ 2) * f x) x
  · simp only [p,h.1 i j a b,mul_neg]
  --> j : Fin 8;  b : 5 ≤ ↑j;  x : Fin 8 → Space
  --> ⊢ (fun x => a (∑ i, ‖x i‖ ^ 2) * f x) x = ∑ i with ↑i < 5, (fun x => a (∑ i, ‖x i‖ ^ 2) * f x) (x ∘ ⇑(Equiv.swap i j))
  · simp only [p,← mul_sum,← h.2.1 j b]
  --> g : Space → Space;  o : Oz g;  x : Fin 8 → Space
  --> ⊢ (fun x => a (∑ i, ‖x i‖ ^ 2) * f x) (g ∘ x) = (fun x => a (∑ i, ‖x i‖ ^ 2) * f x) x
  · have e (y) : ‖g y‖^2=‖y‖^2 := by rw [nsq,nsq,o.1]; /-> ⊢ (g y).ofLp 0 ^ 2 + (g y).ofLp 1 ^ 2 + y.ofLp 2 ^ 2 = y.ofLp 0 ^ 2 + y.ofLp 1 ^ 2 + y.ofLp 2 ^ 2 -/ linear_combination o.2 y y
    simp only [h.2.2 g o,Function.comp_apply,e]
lemma varia (B : BddBelow (states.energy '' {f | states.IsState f})) {f : Cf → ℝ} (c : ContDiff ℝ (⊤:ℕ∞) f) (g : Good f) (s : HasCompactSupport f) (p : 0<∫ x,f x^2) : quantity≤(∫ x,eD f x)/∫ x,f x^2 := by
  obtain ⟨a,h⟩ : ∃ a : ℝ,a^2=(∫ x,f x^2)⁻¹ := ⟨_,sq_sqrt (inv_pos.2 p).le⟩
  refine csInf_le B ⟨fun x => a*f x,⟨contDiff_const.mul c,s.mul_left,(g.mul fun _ => a).al,?_⟩,?_⟩
  --> ⊢ ∫ (x : Fin 8 → Space), (fun x => a * f x) x ^ 2 = 1
  · simp only [mul_pow,integral_const_mul,h,inv_mul_cancel₀ p.ne']
  --> ⊢ (states.energy fun x => a * f x) = (∫ (x : Cf), eD f x) / ∫ (x : Cf), f x ^ 2
  · rw [eDe,div_eq_inv_mul,← h,← integral_const_mul]; refine congrArg _ (funext fun x => ?_)
    --> x : Cf  ⊢ eD (fun x => a * f x) x = a ^ 2 * eD f x
    simp only [eD,pD8,fderiv_const_mul (c.differentiable (by simp) x),ContinuousLinearMap.smul_apply,smul_eq_mul,mul_pow,mul_div_assoc,← mul_sum]; /-> ⊢ a ^ 2 * ∑ i, ∑ i_1, (fderiv ℝ f x) (Pi.single i (ek i_1)) ^ 2 / 2 + states.potential x * (a ^ 2 * f x ^ 2) = a ^ 2 * (∑ i, ∑ k, (fderiv ℝ f x) (Pi.single i (ek k)) ^ 2 / 2 + states.potential x * f x ^ 2) -/ ring
lemma cutoff (B : BddBelow (states.energy '' {f | states.IsState f})) {f : Cf → ℝ} (c : ContDiff ℝ (⊤:ℕ∞) f) (g : Good f) (d : Dec f) (D : ∀ i k,Dec (pD8 f i k)) {S E} (hS : HI (fun x => f x^2) S) (hE : HI (eD f) E) (p : 0<S) : quantity≤E/S := by
  obtain ⟨a,ha⟩ : ∃ a : Cf → ℝ,a=fun x => smoothTransition (1-∑ i,‖x i‖^2) := ⟨_,rfl⟩
  have ca : ContDiff ℝ (⊤:ℕ∞) a := ha ▸ smoothTransition.contDiff.comp (contDiff_const.sub (ContDiff.sum fun i _ => (contDiff_apply ℝ Space i).norm_sq ℝ))
  have a0 : a 0=1 := by simp [ha]
  have sa : HasCompactSupport a := .intro (isCompact_closedBall 0 1) fun x h => by
    --> x : Cf;  h : x ∉ Metric.closedBall 0 1  ⊢ a x = 0
    rw [mem_closedBall_zero_iff,pi_norm_le_iff_of_nonneg zero_le_one] at h; push Not at h; obtain ⟨i,h⟩ := h
    --> i : Fin 8;  h : 1 < ‖x i‖
    rw [ha]; apply smoothTransition.zero_of_nonpos
    --> ⊢ 1 - ∑ i, ‖x i‖ ^ 2 ≤ 0
    nlinarith [single_le_sum (fun i _ => sq_nonneg ‖x i‖) (mem_univ i)]
  have A := ca.continuous
  --> A : Continuous a
  have A' (i k) : Continuous (pD8 a i k) := (ca.continuous_fderiv (by simp)).clm_apply continuous_const
  have I (i k) := (D i k).sq.int.div_const 2
  --> I : ∀ (i : Fin 8) (k : Fin 3), Integrable (fun x => pD8 f i k x ^ 2 / 2) volume
  have V : Integrable fun x => states.potential x*f x^2 := (hE.1.sub (integrable_finset_sum univ fun i _ => integrable_finset_sum univ fun k _ => I i k)).congr (.of_forall fun x => by simp [eD])
  obtain ⟨s,cs,hs⟩ : CI fun e x => (a (e•x)*f x)^2 := (CI.base A A sa d.sq.int 0).cg fun e x => by ring
  obtain ⟨t,ct,ht⟩ : CI fun e => eD fun x => a (e•x)*f x := by
    refine CI.add (CI.sum fun i => CI.sum fun k => ?_) ((CI.base A A sa V 0).cg fun e x => by ring)
    --> i : Fin 8;  k : Fin 3  ⊢ CI fun e x => pD8 (fun x => a (e • x) * f x) i k x ^ 2 / 2
    refine (((CI.base A A sa (I i k) 0).add (CI.base A (A' i k) sa (d.mul (D i k)).int 1)).add (CI.base (A' i k) (A' i k) (sa.fderiv_apply ℝ _) (d.sq.int.div_const 2) 2)).cg fun e x => ?_
    --> e : ℝ;  x : Cf
    --> ⊢ e ^ 0 * (a (e • x) * a (e • x) * (pD8 f i k x ^ 2 / 2)) + e ^ 1 * (a (e • x) * pD8 a i k (e • x) * (f x * pD8 f i k x)) + e ^ 2 * (pD8 a i k (e • x) * pD8 a i k (e • x) * (f x ^ 2 / 2)) = …
    have h : HasFDerivAt (fun x => a (e•x)*f x) _ x := ((ca.differentiable (by simp) (e•x)).hasFDerivAt.comp x ((hasFDerivAt_id (𝕜:=ℝ) x).const_smul e)).mul (c.differentiable (by simp) x).hasFDerivAt
    --> h : HasFDerivAt (fun x => a (e • x) * f x) ((a ∘ HSMul.hSMul e) x • fderiv ℝ f x + f x • fderiv ℝ a (e • x) ∘SL (e • ContinuousLinearMap.id ℝ Cf)) x
    simp only [pD8,h.fderiv]; simp; /-> ⊢ a (e • x) * a (e • x) * ((fderiv ℝ f x) (Pi.single i (ek k)) ^ 2 / 2) + e * (a (e • x) * (fderiv ℝ a (e • x)) (Pi.single i (ek k)) * (f x * (fderiv ℝ f x) (Pi.single i (ek k)))) + e ^ 2 * ((fderiv ℝ a (e • x)) (Pi.single i (ek k)) * (fderiv ℝ a (e • x)) (Pi.single i (ek k)) * (f x ^ 2 / 2)) = (a (e • x) * (fderiv ℝ f x) (Pi.single i (ek k)) + f x * (e * (fderiv ℝ a (e • x)) (Pi.single i (ek k)))) ^ 2 / 2 -/ ring
  obtain rfl := (hs 0).eq hS (by simp [a0])
  --> hS : HI (fun x => f x ^ 2) (s 0);  p : 0 < s 0  ⊢ quantity ≤ E / s 0
  obtain rfl := (ht 0).eq hE (by simp [a0])
  --> hE : HI (eD f) (t 0)  ⊢ quantity ≤ t 0 / s 0
  refine ge_of_tendsto (((ct.tendsto 0).div (cs.tendsto 0) p.ne').mono_left (nhdsWithin_le_nhds (s:={0}ᶜ))) ?_
  --> ⊢ ∀ᶠ (c : ℝ) in nhdsWithin 0 {0}ᶜ, quantity ≤ (t / s) c
  filter_upwards [self_mem_nhdsWithin,nhdsWithin_le_nhds ((cs.tendsto 0).eventually (lt_mem_nhds p))] with e (n : e≠0) (q : 0<s e)
  --> e : ℝ;  n : e ≠ 0;  q : 0 < s e  ⊢ quantity ≤ (t / s) e
  rw [Pi.div_apply,← (ht e).2]; rw [← (hs e).2] at q ⊢
  --> q : 0 < ∫ (x : Cf), (fun e x => (a (e • x) * f x) ^ 2) e x
  --> ⊢ quantity ≤ (∫ (x : Cf), (fun e => eD fun x => a (e • x) * f x) e x) / ∫ (x : Cf), (fun e x => (a (e • x) * f x) ^ 2) e x
  refine varia B (by fun_prop) ?_ (sa.comp_smul n).mul_right q
  --> ⊢ Good fun x => a (e • x) * f x
  simpa [ha,norm_smul,mul_pow,← Finset.mul_sum] using g.mul fun r => smoothTransition (1-e^2*r)
end

noncomputable section
open MeasureTheory Finset Real
set_option maxHeartbeats 200000
open Numerics
def prd (f : Fin 8 → DS Space) : DS Cf := ⟨fun x => ∏ i,(f i).1 (x i),by
  --> ⊢ (fun x => ∏ i, ↑(f i) (x i)) ∈ DS Cf
  choose e p C h using fun i => (dec (f i)).2
  --> e : Fin 8 → ℝ;  p : ∀ (i : Fin 8), e i > 0;  C : Fin 8 → ℝ
  --> h : ∀ (i : Fin 8) (x : Space), |↑(f i) x| ≤ C i * rexp (-e i * ‖x‖)
  obtain ⟨j,m⟩ := Finite.exists_min e
  --> j : Fin 8;  m : ∀ (x : Fin 8), e j ≤ e x
  refine ⟨Finset.measurable_prod _ fun i _ => (dec (f i)).1.comp (measurable_pi_apply i),e j,p j,∏ i,C i,fun x => ?_⟩
  --> x : Cf  ⊢ |(fun x => ∏ i, ↑(f i) (x i)) x| ≤ (∏ i, C i) * rexp (-e j * ‖x‖)
  rw [abs_prod]; refine (prod_le_prod (fun _ _ => abs_nonneg _) fun i _ => h i _).trans ?_
  --> ⊢ ∏ i, C i * rexp (-e i * ‖x i‖) ≤ (∏ i, C i) * rexp (-e j * ‖x‖)
  rw [prod_mul_distrib,← exp_sum]; refine mul_le_mul_of_nonneg_left (exp_le_exp.2 ?_) (prod_nonneg fun i _ => cpos (h i 0))
  --> ⊢ ∑ x_1, -e x_1 * ‖x x_1‖ ≤ -e j * ‖x‖
  have n : ‖x‖≤∑ i,‖x i‖ := (pi_norm_le_iff_of_nonneg (by positivity)).2 fun i => single_le_sum (fun i _ => norm_nonneg (x i)) (mem_univ i)
  simp only [neg_mul,sum_neg_distrib,neg_le_neg_iff]; refine (mul_le_mul_of_nonneg_left n (p j).le).trans ?_
  --> ⊢ e j * ∑ i, ‖x i‖ ≤ ∑ x_1, e x_1 * ‖x x_1‖
  rw [mul_sum]; gcongr; /-> i : Fin 8;  a✝ : i ∈ univ  ⊢ e j ≤ e i -/ exact m _⟩
lemma prdv (f x) : (prd f).1 x=∏ i,(f i).1 (x i) := rfl
lemma pout {n} (i : Fin n) (a b : Fin n → ℝ) (h : ∀ l,l≠i → a l=b l) : ∏ l,a l=a i*∏ l,if l=i then 1 else b l := by
  rw [← Fintype.prod_ite_eq' i a,← prod_mul_distrib]; refine prod_congr rfl fun l _ => ?_; split_ifs with e; simp; /-> l : Fin n;  x✝ : l ∈ univ;  e : ¬l = i  ⊢ a l = 1 * b l -/ simp [h l e]
lemma pint1 {n} (i : Fin n) (w : Space → ℝ) (F : Fin n → Space → ℝ) : ∫ x : Fin n → Space,w (x i)*∏ l,F l (x l)=(∫ y,w y*F i y)*∏ l,if l=i then 1 else ∫ y,F l y := by
  have h := integral_fintype_prod_volume_eq_prod fun l y => (if l=i then w y else 1)*F l y
  --> h : ∫ (x : Fin n → Space), ∏ i_1, (if i_1 = i then w (x i_1) else 1) * F i_1 (x i_1) = ∏ i_1, ∫ (x : Space), (if i_1 = i then w x else 1) * F i_1 x
  simp only [prod_mul_distrib,Fintype.prod_ite_eq'] at h
  --> h : ∫ (x : Fin n → Space), w (x i) * ∏ x_1, F x_1 (x x_1) = …
  rw [h,pout i _ (fun l => ∫ y,F l y) fun l e => by simp [e]]; /-> ⊢ ((∫ (x : Space), (if i = i then w x else 1) * F i x) * …) = (∫ (y : Space), w y * F i y) * ∏ l, if l = i then 1 else ∫ (y : Space), F l y -/ simp
def hone (f g : DS Space) := 1/2*(-BF w1 f g)
def eS {n} (f g : Fin n → DS Space) := ∏ l,BF w1 (f l) (g l)
def eC {n} (f g : Fin n → DS Space) (i) := ∏ l,if l=i then 1 else BF w1 (f l) (g l)
def eV {n} (f g : Fin n → DS Space) (i j) := EV (f i) (g i) (f j) (g j)*∏ l,if l=i ∨ l=j then 1 else BF w1 (f l) (g l)
lemma prd0 (f g) : BF w1 (prd f) (prd g)=eS f g := by
  simp only [eS,BF_ap,prdv,one_mul,← prod_mul_distrib]; /-> ⊢ ∫ (x : Cf), ∏ x_1, ↑(f x_1) (x x_1) * ↑(g x_1) (x x_1) = ∏ l, ∫ (x : Space), ↑(f l) x * ↑(g l) x -/ exact integral_fintype_prod_volume_eq_prod fun l y => (f l).1 y*(g l).1 y
lemma prd1 (f g i c) : BF (wN i c) (prd f) (prd g)=BF (wC c) (f i) (g i)*eC f g i := by
  simp only [eC,BF_ap,prdv,one_mul,← prod_mul_distrib]; /-> ⊢ ∫ (x : Fin 8 → Space), ‖x i - c‖⁻¹ * ∏ x_1, ↑(f x_1) (x x_1) * ↑(g x_1) (x x_1) = (∫ (x : Space), ‖x - c‖⁻¹ * (↑(f i) x * ↑(g i) x)) * ∏ x, if x = i then 1 else ∫ (x_1 : Space), ↑(f x) x_1 * ↑(g x) x_1 -/ exact pint1 i (fun y => ‖y-c‖⁻¹) fun l y => (f l).1 y*(g l).1 y
lemma prd2 (f g i j h) : BF (wE i j h) (prd f) (prd g)=eV f g i j := by
  rw [BF_ap,← (slice i (BF_hi (wE i j h) (prd f) (prd g)).1).1.2]
  --> ⊢ ∫ (x : Fin 7 → Space), (fun z => ∫ (y : Space), ‖i.insertNth y z i - i.insertNth y z j‖⁻¹ * (↑(prd f) (i.insertNth y z) * ↑(prd g) (i.insertNth y z))) x = eV f g i j
  obtain ⟨j,rfl⟩ := Fin.exists_succAbove_eq h.symm
  --> j : Fin 7;  h : i ≠ i.succAbove j
  --> ⊢ ∫ (x : Fin 7 → Space), (fun z => ∫ (y : Space), ‖i.insertNth y z i - i.insertNth y z (i.succAbove j)‖⁻¹ * …) x = eV f g i (i.succAbove j)
  refine Eq.trans ?_ ((pint1 j (fun z => ∫ y,‖y-z‖⁻¹*((f i).1 y*(g i).1 y)) fun l y => (f (i.succAbove l)).1 y*(g (i.succAbove l)).1 y).trans (congrArg₂ (·*·) ?_ ?_))
  --> ⊢ … = ∫ (x : Fin 7 → Space), (∫ (y : Space), ‖y - x j‖⁻¹ * (↑(f i) y * ↑(g i) y)) * ∏ l, ↑(f (i.succAbove l)) (x l) * ↑(g (i.succAbove l)) (x l)
  · refine congrArg _ (funext fun z => ?_); rw [← integral_mul_const]; refine congrArg _ (funext fun y => ?_)
    --> z : Fin 7 → Space;  y : Space
    --> ⊢ … = ‖y - z j‖⁻¹ * (↑(f i) y * ↑(g i) y) * ∏ l, ↑(f (i.succAbove l)) (z l) * ↑(g (i.succAbove l)) (z l)
    simp only [prdv,Fin.prod_univ_succAbove _ i,Fin.insertNth_apply_same,Fin.insertNth_apply_succAbove,prod_mul_distrib]; /-> ⊢ ‖y - z j‖⁻¹ * ((↑(f i) y * ∏ x, ↑(f (i.succAbove x)) (z x)) * (↑(g i) y * ∏ x, ↑(g (i.succAbove x)) (z x))) = ‖y - z j‖⁻¹ * (↑(f i) y * ↑(g i) y) * ((∏ x, ↑(f (i.succAbove x)) (z x)) * ∏ x, ↑(g (i.succAbove x)) (z x)) -/ ring
  --> ⊢ ∫ (y : Space), (∫ (y_1 : Space), ‖y_1 - y‖⁻¹ * (↑(f i) y_1 * ↑(g i) y_1)) * (↑(f (i.succAbove j)) y * ↑(g (i.succAbove j)) y) = EV (f i) (g i) (f (i.succAbove j)) (g (i.succAbove j))
  · refine Eq.trans ?_ (integral_prod_symm _ (BF_hi wP _ _).1).symm
    --> ⊢ … = ∫ (y : Space) (x : Space), ‖(x, y).1 - (x, y).2‖⁻¹ * (↑((ten (f i)) (f (i.succAbove j))) (x, y) * ↑((ten (g i)) (g (i.succAbove j))) (x, y))
    refine congrArg _ (funext fun z => ?_); rw [← integral_mul_const]; refine congrArg _ (funext fun y => ?_); simp only [tenv]; /-> z y : Space  ⊢ ‖y - z‖⁻¹ * (↑(f i) y * ↑(g i) y) * (↑(f (i.succAbove j)) z * ↑(g (i.succAbove j)) z) = ‖y - z‖⁻¹ * (↑(f i) y * ↑(f (i.succAbove j)) z * (↑(g i) y * ↑(g (i.succAbove j)) z)) -/ ring
  --> ⊢ (∏ l, if l = j then 1 else ∫ (y : Space), ↑(f (i.succAbove l)) y * ↑(g (i.succAbove l)) y) = ∏ l, if l = i ∨ l = i.succAbove j then 1 else ((BF AF._proof_3) (f l)) (g l)
  · rw [Fin.prod_univ_succAbove _ i]; /-> ⊢ … = (if i = i ∨ i = i.succAbove j then 1 else ((BF AF._proof_3) (f i)) (g i)) * ∏ i_1, if i.succAbove i_1 = i ∨ i.succAbove i_1 = i.succAbove j then 1 else ((BF AF._proof_3) (f (i.succAbove i_1))) (g (i.succAbove i_1)) -/ simp [BF_ap]
lemma prd3 (f g i a b) : BF w1 (prd (Function.update f i a)) (prd (Function.update g i b))=BF w1 a b*eC f g i := by
  rw [prd0,eS,pout i _ (fun l => BF w1 (f l) (g l)) fun l e => by simp [e]]; /-> ⊢ (((BF AF._proof_3) (Function.update f i a i)) (Function.update g i b i) * ∏ l, if l = i then 1 else ((BF ⋯) (f l)) (g l)) = ((BF ⋯) a) b * eC f g i -/ simp [eC]
def uo (o) := ∑ a∈range (ucn o),ucf o a•ao (uid o a)
def ug (k o) := ∑ a∈range (ucn o),ucf o a•gao k (uid o a)
lemma ugD (o k x) : LD k (uo o).1 ((ug k o).1 x) x := by
  simp only [LD,uo,ug,dsv]; /-> ⊢ HasDerivAt (fun t => ∑ i ∈ range (ucn o), ucf o i * ↑(ao (uid o i)) (x + t • ek k)) (∑ i ∈ range (ucn o), ucf o i * ↑(gao k (uid o i)) x) 0 -/ exact HasDerivAt.fun_sum fun m _ => HasDerivAt.const_mul _ (gaoD _ _ _)
lemma LaC (p t) : ContDiff ℝ (⊤:ℕ∞) fun x => La p t x := by
  induction t using ind2 with
  --> ⊢ ContDiff ℝ ↑⊤ fun x => La p 0 x
  | z => simp only [La0]; /-> ⊢ ContDiff ℝ ↑⊤ fun x => rexp (-p * x ^ 2) -/ fun_prop
  --> i : ℕ;  A : ContDiff ℝ ↑⊤ fun x => La p i x;  B : ContDiff ℝ ↑⊤ fun x => La p (i - 1) x
  --> ⊢ ContDiff ℝ ↑⊤ fun x => La p (i + 1) x
  | s i A B => simp only [LaS]; /-> ⊢ ContDiff ℝ ↑⊤ fun x => 2 * p * (x * La p i x - ↑i * La p (i - 1) x) -/ fun_prop
lemma uoC (o) : ContDiff ℝ (⊤:ℕ∞) fun x => (uo o).1 x := by
  simp only [uo,ao,aD,dsv]; refine .sum fun _ _ => contDiff_const.mul (.sum fun _ _ => contDiff_const.mul ?_)
  --> x✝² : x✝³ ∈ range (ucn o);  x✝ : x✝¹ ∈ range (nt (uid o x✝³))
  --> ⊢ ContDiff ℝ ↑⊤ ↑(hg (al (sh (uid o x✝³))) (ce (sh (uid o x✝³))) (ti (uid o x✝³) x✝¹ + 0) (tj (uid o x✝³) x✝¹ + 0) (tk (uid o x✝³) x✝¹ + 0))
  exact (((LaC _ _).comp (by fun_prop)).mul ((LaC _ _).comp (by fun_prop))).mul ((LaC _ _).comp (by fun_prop))
def uH (o p) := 1/2*∑ k,BF w1 (ug k o) (ug k p)-7*BF (wC (nuc 0)) (uo o) (uo p)-2*BF (wC (nuc 1)) (uo o) (uo p)
section
variable (H : Facts) {o p : ℕ} (ho : o<nU) (hp : p<nU)
include H ho hp
lemma oMe {k} {B : DS Space →ₗ[ℝ] DS Space →ₗ[ℝ] ℝ} {g : ℕ → DS Space} (h : ∀ {a b},a<nO → b<nO → MM k a b=B (ao a) (g b)) : oM k o p=B (uo o) (∑ a∈range (ucn p),ucf p a•g (uid p a)) := by
  rw [uo,bil,oM]; sc a ha; refine congrArg _ ?_; sc b hb; /-> a : ℕ;  ha : a < ucn o;  b : ℕ;  hb : b < ucn p  ⊢ ucf p b * MM k (uid o a) (uid p b) = ucf p b * (B (ao (uid o a))) (g (uid p b)) -/ rw [h (fa13 H o ho a ha).1 (fa13 H p hp b hb).1]
lemma oSe : oS o p=BF w1 (uo o) (uo p) := oMe H ho hp (MM0 H)
lemma oHe : oH o p=uH o p := by
  have e : ∑ k,BF w1 (ug k o) (ug k p)= -oM 1 o p := by
    rw [oMe H ho hp (MM1 H)]; simp only [ug.eq_1 _ p,map_sum,map_smul]; rw [sum_comm]
    --> ⊢ ∑ y ∈ range (ucn p), ∑ x, ucf p y • ((BF ⋯) (ug x o)) (gao x (uid p y)) = -∑ x ∈ range (ucn p), ucf p x • ((BF ⋯) (uo o)) (lao (uid p x))
    simp only [← smul_sum,green _ _ (ugD o),smul_neg,sum_neg_distrib]
  rw [oH,uH,e,oMe H ho hp (MM3 H),oMe H ho hp (MM4 H),← uo]; /-> ⊢ -oM 1 o p / 2 - 7 * ((BF ⋯) (uo o)) (uo p) - 2 * ((BF ⋯) (uo o)) (uo p) = 1 / 2 * -oM 1 o p - 7 * ((BF q1._proof_1) (uo o)) (uo p) - 2 * ((BF q1._proof_2) (uo o)) (uo p) -/ ring
lemma oVe {q r} (hq : q<nU) (hr : r<nU) : oV o p q r=EV (uo o) (uo p) (uo q) (uo r) := by
  refine Eq.trans ?_ (TFs ..).symm; rw [oV]; sc a ha; refine congrArg _ ?_; sc b hb; refine congrArg _ ?_
  --> a : ℕ;  ha : a < ucn o;  b : ℕ;  hb : b < ucn p
  --> ⊢ oW (qid (uid o a) (uid p b)) q r = TF wP (ao (uid o a)) (ao (uid p b)) (uo q) (uo r)
  refine Eq.trans ?_ ((TF2 ..).trans (TFs ..)).symm; rw [oW]; sc c hc; refine congrArg _ ?_; sc d hd; refine congrArg _ ?_
  --> c : ℕ;  hc : c < ucn q;  d : ℕ;  hd : d < ucn r
  --> ⊢ JSV (qid (uid o a) (uid p b)) (qid (uid q c) (uid r d)) = TF wP (ao (uid q c)) (ao (uid r d)) (ao (uid o a)) (ao (uid p b))
  exact (JSV_eq H ((fa13 H o ho a ha).2 p hp b hb) ((fa13 H q hq c hc).2 r hr d hd)).trans (TF2 ..)
end
def sS {n} (u v : Fin n → ℕ) := eS (uo∘u) (uo∘v)
def sH {n} (u v : Fin n → ℕ) := ∑ i,(uH (u i) (v i)*eC (uo∘u) (uo∘v) i+∑ j∈Iio i,eV (uo∘u) (uo∘v) i j)
section
variable {ι : Type} (s : Finset ι) (c : ι → ℝ) (u : ι → Fin 8 → ℕ)
def wf := ∑ t∈s,c t•prd (uo∘u t)
def wd (i k) := ∑ t∈s,c t•prd (Function.update (uo∘u t) i (ug k (u t i)))
lemma wfC : ContDiff ℝ (⊤:ℕ∞) fun x => (wf s c u).1 x := by
  simp only [wf,dsv,prdv]; /-> ⊢ ContDiff ℝ ↑⊤ fun x => ∑ i ∈ s, c i * ∏ i_1, ↑((uo ∘ u i) i_1) (x i_1) -/ exact .sum fun t _ => contDiff_const.mul (contDiff_prod fun i _ => (uoC _).comp (contDiff_apply ℝ Space i))
lemma wfD (i k x) : fderiv ℝ (wf s c u).1 x (Pi.single i (ek k))=(wd s c u i k).1 x := by
  refine (((wfC s c u).differentiable (by simp) x).hasFDerivAt.hasLineDerivAt _).unique ?_
  --> ⊢ HasLineDerivAt ℝ (fun x => ↑(wf s c u) x) (↑(wd s c u i k) x) x (Pi.single i (ek k))
  simp only [HasLineDerivAt,wf,wd,dsv]; refine HasDerivAt.fun_sum fun t _ => HasDerivAt.const_mul _ ?_
  --> t : ι;  x✝ : t ∈ s
  --> ⊢ HasDerivAt (fun t_1 => ↑(prd (uo ∘ u t)) (x + t_1 • Pi.single i (ek k))) (↑(prd (Function.update (uo ∘ u t) i (ug k (u t i)))) x) 0
  rw [prdv,pout i _ (fun l => (uo (u t l)).1 (x l)) fun l e => by simp [e],Function.update_self]
  --> ⊢ HasDerivAt … (↑(ug k (u t i)) (x i) * ∏ l, if l = i then 1 else ↑(uo (u t l)) (x l)) 0
  refine (HasDerivAt.mul_const (ugD _ _ _) _).congr_of_eventuallyEq (.of_forall fun y => ?_)
  --> y : ℝ  ⊢ … y = (fun y => ↑(uo (u t i)) (x i + y • ek k) * …) y
  beta_reduce; rw [prdv,pout i _ (fun l => (uo (u t l)).1 (x l)) fun l e => by simp [e]]; /-> ⊢ (↑((uo ∘ u t) i) ((x + y • Pi.single i (ek k)) i) * …) = ↑(uo (u t i)) (x i + y • ek k) * ∏ l, if l = i then 1 else ↑(uo (u t l)) (x l) -/ simp
lemma wfS : HI (fun x => (wf s c u).1 x^2) (QF s c fun a b => sS (u a) (u b)) := by
  rw [QFb s c (fun a b => sS (u a) (u b)) (BF w1) _ _ fun a _ b _ => (prd0 (uo∘u a) (uo∘u b)).symm]
  --> ⊢ HI (fun x => ↑(wf s c u) x ^ 2) (((BF ⋯) (∑ i ∈ s, c i • prd (uo ∘ u i))) (∑ i ∈ s, c i • prd (uo ∘ u i)))
  exact (BF_hi w1 (wf s c u) (wf s c u)).cg fun x => by ring
lemma QFsum {κ : Type} (t : Finset κ) (m : κ → ι → ι → ℝ) : ∑ k∈t,QF s c (m k)=QF s c fun a b => ∑ k∈t,m k a b := by
  simp only [QF,mul_sum,sum_mul]; rw [sum_comm]; sc a h; /-> a : ι;  h : a ∈ s  ⊢ ∑ x ∈ t, ∑ j ∈ s, c a * m x a j * c j = ∑ x ∈ s, ∑ i ∈ t, c a * m i a x * c x -/ exact sum_comm
lemma wfE : HI (fun x => ∑ i,∑ k,(wd s c u i k).1 x^2/2+states.potential x*(wf s c u).1 x^2) (QF s c (fun a b => sH (u a) (u b))+14/2.874*QF s c fun a b => sS (u a) (u b)) := by
  have I {w : Cf → ℝ} (h : Wt w) (f : ι → DS Cf) : HI (fun x => w x*((∑ t∈s,c t•f t).1 x*(∑ t∈s,c t•f t).1 x)) (QF s c fun a b => BF h (f a) (f b)) := by
    rw [QFb s c _ (BF h) f f fun _ _ _ _ => rfl]; /-> ⊢ HI … (((BF h) (∑ i ∈ s, c i • f i)) (∑ i ∈ s, c i • f i)) -/ exact BF_hi ..
  have h := enHI (f:=(wf s c u).1) (d:=fun i k => (wd s c u i k).1) (V:=fun i j => QF s c fun a b => eV (uo∘u a) (uo∘u b) i j) (I w1 _) (fun i k => I w1 _) (fun i z => I (wN i (nuc z)) _) fun i j l => by simpa only [prd2 _ _ i j l.ne',wf] using I (wE i j l.ne') fun t => prd (uo∘u t)
  refine ⟨h.1,h.2.trans (congrArg₂ (·+·) ?_ (by simp only [prd0,sS]))⟩
  --> ⊢ ∑ i, ((((1 / 2 * ∑ k, QF s c fun a b => ((BF ⋯) (prd (Function.update (uo ∘ u a) i (ug k (u a i))))) (prd (Function.update (uo ∘ u b) i (ug k (u b i))))) - 7 * QF s c fun a b => ((BF ⋯) (prd (uo ∘ u a))) (prd (uo ∘ u b))) - 2 * QF s c fun a b => ((BF ⋯) (prd (uo ∘ u a))) (prd (uo ∘ u b))) + ∑ j < i, QF s c fun a b => eV (uo ∘ u a) (uo ∘ u b) i j) = QF s c fun a b => sH (u a) (u b)
  simp only [prd3,prd1,QFsum,← QFm,← QFs,← QFa]; refine congrArg _ (funext₂ fun a b => ?_)
  --> a b : ι
  --> ⊢ ∑ k, (1 / 2 * ∑ k_1, ((BF ⋯) (ug k_1 (u a k))) (ug k_1 (u b k)) * eC (uo ∘ u a) (uo ∘ u b) k - 7 * (((BF ⋯) ((uo ∘ u a) k)) ((uo ∘ u b) k) * eC (uo ∘ u a) (uo ∘ u b) k) - 2 * (((BF ⋯) ((uo ∘ u a) k)) ((uo ∘ u b) k) * eC (uo ∘ u a) (uo ∘ u b) k) + ∑ k_1 < k, eV (uo ∘ u a) (uo ∘ u b) k k_1) = sH (u a) (u b)
  rw [sH]; sc i h; rw [← sum_mul,uH]; simp only [Function.comp_apply]; /-> i : Fin 8;  h : i ∈ univ  ⊢ (long) -/ ring
end
lemma sSp (u v : Fin 8 → ℕ) (p : Equiv.Perm (Fin 8)) : sS (u∘p) (v∘p)=sS u v := Equiv.prod_comp p fun l => BF w1 (uo (u l)) (uo (v l))
lemma sHp (u v : Fin 8 → ℕ) (p : Equiv.Perm (Fin 8)) : sH (u∘p) (v∘p)=sH u v := by
  have h (f g : Fin 8 → DS Space) : ∑ i,∑ j∈Iio i,eV f g i j=(∑ i,∑ j,if i=j then 0 else eV f g i j)/2 := by
    have s (i j) : eV f g i j=eV f g j i := congrArg₂ (·*·) (TF2 ..) (by simp only [or_comm])
    rw [eq_div_iff two_ne_zero,mul_two]; simp only [← filter_gt_eq_Iio,sum_filter]; nth_rw 1 [sum_comm]
    --> ⊢ ((∑ y, ∑ x, if y < x then eV f g x y else 0) + ∑ x, ∑ a, if a < x then eV f g x a else 0) = ∑ i, …
    simp only [← sum_add_distrib]; sc i h; sc j h; rw [s j i]; /-> i : Fin 8;  h✝ : i ∈ univ;  j : Fin 8;  h : j ∈ univ  ⊢ ((if i < j then eV f g i j else 0) + if j < i then eV f g i j else 0) = if i = j then 0 else eV f g i j -/ split_ifs <;> first | omega | simp
  simp only [sH,sum_add_distrib,h]; symm; refine congrArg₂ (·+·/2) ?_ ?_
  --> ⊢ ∑ x, uH (u x) (v x) * eC (uo ∘ u) (uo ∘ v) x = ∑ x, uH ((u ∘ ⇑p) x) ((v ∘ ⇑p) x) * eC (uo ∘ u ∘ ⇑p) (uo ∘ v ∘ ⇑p) x
  · rw [← Equiv.sum_comp p]; sc i h; rw [eC,← Equiv.prod_comp p]; /-> i : Fin 8;  h : i ∈ univ  ⊢ (uH (u (p i)) (v (p i)) * ∏ i_1, if p i_1 = p i then 1 else ((BF AF._proof_3) ((uo ∘ u) (p i_1))) ((uo ∘ v) (p i_1))) = uH ((u ∘ ⇑p) i) ((v ∘ ⇑p) i) * eC (uo ∘ u ∘ ⇑p) (uo ∘ v ∘ ⇑p) i -/ simp [eC]
  --> ⊢ (∑ i, ∑ j, if i = j then 0 else eV (uo ∘ u) (uo ∘ v) i j) = ∑ i, ∑ j, if i = j then 0 else eV (uo ∘ u ∘ ⇑p) (uo ∘ v ∘ ⇑p) i j
  · rw [← Equiv.sum_comp p]; sc i h; rw [← Equiv.sum_comp p]; sc j h; rw [eV,← Equiv.prod_comp p]; /-> i : Fin 8;  h✝ : i ∈ univ;  j : Fin 8;  h : j ∈ univ  ⊢ (if p i = p j then 0 else EV ((uo ∘ u) (p i)) ((uo ∘ v) (p i)) ((uo ∘ u) (p j)) ((uo ∘ v) (p j)) * ∏ i_1, if p i_1 = p i ∨ p i_1 = p j then 1 else ((BF AF._proof_3) ((uo ∘ u) (p i_1))) ((uo ∘ v) (p i_1))) = … -/ simp [eV]
def ap8 (u : Fin 5 → ℕ) (v : Fin 3 → ℕ) : Fin 8 → ℕ := ![u 0,u 1,u 2,u 3,u 4,v 0,v 1,v 2]
lemma sSa (u v a b) : sS (ap8 u a) (ap8 v b)=sS u v*sS a b := by
  simp [sS,eS,Fin.prod_univ_succ,ap8,mul_assoc]
lemma sHa (u v a b) : sH (ap8 u a) (ap8 v b)=sH u v*sS a b+sS u v*sH a b+∑ i,eC (uo∘u) (uo∘v) i*∑ j,eC (uo∘a) (uo∘b) j*EV (uo (a j)) (uo (b j)) (uo (u i)) (uo (v i)) := by
  obtain ⟨S,h⟩ : ∃ S : ℕ → ℕ → ℝ,∀ a b,BF w1 (uo a) (uo b)=S a b := ⟨_,fun _ _ => rfl⟩
  obtain ⟨V,k⟩ : ∃ V : ℕ → ℕ → ℕ → ℕ → ℝ,∀ a b c d,EV (uo a) (uo b) (uo c) (uo d)=V a b c d := ⟨_,fun _ _ _ _ => rfl⟩
  simp only [sH,sS,eS,eC,eV,Function.comp_apply,h,k,← filter_gt_eq_Iio,sum_filter]
  simp only [Fin.sum_univ_eight,Fin.sum_univ_five,Fin.sum_univ_three,Fin.reduceLT,↓reduceIte]
  simp only [Fin.prod_univ_eight,Fin.prod_univ_five,Fin.prod_univ_three,Fin.reduceEq,or_true,or_false,↓reduceIte,ap8,Matrix.cons_val]; ring
end

noncomputable section
open MeasureTheory Finset Real
set_option maxHeartbeats 200000
open Numerics
def sgn {n} (p : Equiv.Perm (Fin n)) : ℝ := (Equiv.Perm.sign p:ℤ)
lemma enum {n N} (p : ℕ → ℕ → ℕ) (hN : n.factorial=N) (h : ∀ k<N,(∀ i<n,p k i<n ∧ ∀ j<n,i=j ∨ p k i≠p k j) ∧ ∀ l<N,k=l ∨ ∑ i∈range n,p k i*5^i≠∑ i∈range n,p l i*5^i)
    (F : ℕ → ℝ) (G : Equiv.Perm (Fin n) → ℝ) (e : ∀ k (s : Equiv.Perm (Fin n)),(∀ i : Fin n,p k i=s i) → F k=G s) :
    ∑ k∈range N,(∏ i∈range n,∏ j∈range n,if i<j ∧ p k j≤p k i then -1 else 1)*F k=∑ s,sgn s*G s := by
  have x (k : Fin N) : ∃ s : Equiv.Perm (Fin n),∀ i : Fin n,p k i=s i :=
    ⟨.ofBijective (fun i => ⟨p k i,((h k k.2).1 i i.2).1⟩) (Finite.injective_iff_bijective.1 fun i j e => Fin.ext ((((h k k.2).1 i i.2).2 j j.2).resolve_right (not_not.2 (congrArg Fin.val e)))),fun _ => rfl⟩
  choose s hs using x
  --> s : Fin N → Equiv.Perm (Fin n);  hs : ∀ (k : Fin N) (i : Fin n), p ↑k ↑i = ↑((s k) i)
  rw [sum_range]; refine Fintype.sum_bijective s ((Fintype.bijective_iff_injective_and_card _).2 ⟨fun k l e => Fin.ext (((h k k.2).2 l l.2).resolve_right (by simp [sum_range,hs,e])),by simp [Fintype.card_perm,hN]⟩) _ _ fun k => ?_
  --> k : Fin N
  --> ⊢ (∏ i ∈ range n, ∏ j ∈ range n, if i < j ∧ p (↑k) j ≤ p (↑k) i then -1 else 1) * F ↑k = sgn (s k) * G (s k)
  rw [e k _ (hs k),sgn,Equiv.Perm.sign_eq_prod_prod_Ioi]; congr 1
  --> ⊢ … = ↑↑(∏ i, ∏ j > i, if (s k) i < (s k) j then 1 else -1)
  simp only [prod_range,hs,← filter_lt_eq_Ioi,prod_filter]; push_cast
  --> ⊢ (∏ x, ∏ x_1, if ↑x < ↑x_1 ∧ ↑((s k) x_1) ≤ ↑((s k) x) then -1 else 1) = ∏ x, ∏ i, ↑↑(if x < i then if (s k) x < (s k) i then 1 else -1 else 1)
  refine prod_congr rfl fun i _ => prod_congr rfl fun j _ => ?_
  --> i : Fin n;  x✝¹ : i ∈ univ;  j : Fin n;  x✝ : j ∈ univ
  --> ⊢ (if ↑i < ↑j ∧ ↑((s k) j) ≤ ↑((s k) i) then -1 else 1) = ↑↑(if i < j then if (s k) i < (s k) j then 1 else -1 else 1)
  split_ifs <;> first | omega | simp
lemma sIio {n} (i : Fin n) (f : ℕ → ℝ) : ∑ j∈range i,f j=∑ j∈Iio i,f j := by rw [← Nat.Iio_eq_range,← Fin.map_valEmbedding_Iio,sum_map]; rfl
def stU (a) (i : Fin 5) := sU a i
lemma ltU (H : Facts) {a} (h : a<nUp) (i : Fin 5) : sU a i<nU := (fa19 H).1 a h i i.2
section
variable (H : Facts) {a b : ℕ} (ha : a<nUp) (hb : b<nUp)
include H ha hb
lemma SSUe : SSU a b=∑ s,sgn s*sS (stU a) (stU b∘s) := enum (n:=5) (N:=120) pU rfl (fa14 H) _ _ fun k s e => by
  --> ⊢ ∏ l ∈ range 5, ovU a b k l = sS (stU a) (stU b ∘ ⇑s)
  simp only [prod_range,ovU,e,oSe H (ltU H ha _) (ltU H hb _),sS,eS,Function.comp_apply,stU]
lemma HHUe : HHU a b=∑ s,sgn s*sH (stU a) (stU b∘s) := enum (n:=5) (N:=120) pU rfl (fa14 H) _ _ fun k s e => by
  --> ⊢ ∑ i ∈ range 5, (oH (sU a i) (sU b (pU k i)) * cfU a b k i + ∑ j ∈ range i, oV (sU a i) (sU b (pU k i)) (sU a j) (sU b (pU k j)) * ∏ l ∈ range 5, if l = i ∨ l = j then 1 else ovU a b k l) = sH (stU a) (stU b ∘ ⇑s)
  rw [sum_range]; /-> ⊢ ∑ i, (oH (sU a ↑i) (sU b (pU k ↑i)) * cfU a b k ↑i + ∑ j ∈ range ↑i, oV (sU a ↑i) (sU b (pU k ↑i)) (sU a j) (sU b (pU k j)) * ∏ l ∈ range 5, if l = ↑i ∨ l = j then 1 else ovU a b k l) = sH (stU a) (stU b ∘ ⇑s) -/ simp only [sIio,cfU,prod_range,ovU,e,oSe H (ltU H ha _) (ltU H hb _),oHe H (ltU H ha _) (ltU H hb _),oVe H (ltU H ha _) (ltU H hb _) (ltU H ha _) (ltU H hb _),sH,eC,eV,Function.comp_apply,stU,Fin.val_inj]
lemma CCUe (F : ℕ → ℕ → ℝ) : ∑ i∈range 5,∑ m∈range 5,CCU a b i m*F i m=∑ s,sgn s*∑ i,eC (uo∘stU a) (uo∘stU b∘s) i*F i (s i) := by
  refine Eq.trans ?_ (enum (n:=5) (N:=120) pU rfl (fa14 H) (fun k => ∑ i∈range 5,∑ m∈range 5,if pU k i=m then cfU a b k i*F i m else 0) _ fun k s e => ?_)
  --> ⊢ … = ∑ k ∈ range 120, (∏ i ∈ range 5, ∏ j ∈ range 5, if i < j ∧ pU k j ≤ pU k i then -1 else 1) * ∑ i ∈ range 5, ∑ m ∈ range 5, if pU k i = m then cfU a b k i * F i m else 0
  · simp only [CCU,sum_mul,mul_sum]; symm; rw [sum_comm]; sc i h; rw [sum_comm]; sc m h; sc k h; rw [← sgU]; /-> i : ℕ;  h✝¹ : i < 5;  m : ℕ;  h✝ : m < 5;  k : ℕ;  h : k < 120  ⊢ (sgU k * …) = (if pU k i = m then sgU k * cfU a b k i else 0) * F i m -/ split_ifs <;> ring
  --> k : ℕ;  s : Equiv.Perm (Fin 5);  e : ∀ (i : Fin 5), pU k ↑i = ↑(s i)
  --> ⊢ (∑ i ∈ range 5, ∑ m ∈ range 5, if pU k i = m then cfU a b k i * F i m else 0) = …
  · rw [sum_range]; /-> ⊢ (∑ i, ∑ m ∈ range 5, if pU k ↑i = m then cfU a b k ↑i * F (↑i) m else 0) = … -/ simp only [sum_ite_eq,mem_range,Fin.is_lt,if_true,cfU,prod_range,ovU,e,oSe H (ltU H ha _) (ltU H hb _),eC,Function.comp_apply,stU,Fin.val_inj]
end
def stD (a) (i : Fin 3) := sD a i
lemma ltD (H : Facts) {a} (h : a<nDn) (i : Fin 3) : sD a i<nU := (fa19 H).2 a h i i.2
section
variable (H : Facts) {a b : ℕ} (ha : a<nDn) (hb : b<nDn)
include H ha hb
lemma SSDe : SSD a b=∑ s,sgn s*sS (stD a) (stD b∘s) := enum (n:=3) (N:=6) pD rfl (fa15 H) _ _ fun k s e => by
  --> ⊢ ∏ l ∈ range 3, ovD a b k l = sS (stD a) (stD b ∘ ⇑s)
  simp only [prod_range,ovD,e,oSe H (ltD H ha _) (ltD H hb _),sS,eS,Function.comp_apply,stD]
lemma HHDe : HHD a b=∑ s,sgn s*sH (stD a) (stD b∘s) := enum (n:=3) (N:=6) pD rfl (fa15 H) _ _ fun k s e => by
  --> ⊢ ∑ i ∈ range 3, (oH (sD a i) (sD b (pD k i)) * cfD a b k i + ∑ j ∈ range i, oV (sD a i) (sD b (pD k i)) (sD a j) (sD b (pD k j)) * ∏ l ∈ range 3, if l = i ∨ l = j then 1 else ovD a b k l) = sH (stD a) (stD b ∘ ⇑s)
  rw [sum_range]; /-> ⊢ ∑ i, (oH (sD a ↑i) (sD b (pD k ↑i)) * cfD a b k ↑i + ∑ j ∈ range ↑i, oV (sD a ↑i) (sD b (pD k ↑i)) (sD a j) (sD b (pD k j)) * ∏ l ∈ range 3, if l = ↑i ∨ l = j then 1 else ovD a b k l) = sH (stD a) (stD b ∘ ⇑s) -/ simp only [sIio,cfD,prod_range,ovD,e,oSe H (ltD H ha _) (ltD H hb _),oHe H (ltD H ha _) (ltD H hb _),oVe H (ltD H ha _) (ltD H hb _) (ltD H ha _) (ltD H hb _),sH,eC,eV,Function.comp_apply,stD,Fin.val_inj]
lemma CCDe (F : ℕ → ℕ → ℝ) : ∑ i∈range 3,∑ m∈range 3,CCD a b i m*F i m=∑ s,sgn s*∑ i,eC (uo∘stD a) (uo∘stD b∘s) i*F i (s i) := by
  refine Eq.trans ?_ (enum (n:=3) (N:=6) pD rfl (fa15 H) (fun k => ∑ i∈range 3,∑ m∈range 3,if pD k i=m then cfD a b k i*F i m else 0) _ fun k s e => ?_)
  --> ⊢ … = ∑ k ∈ range 6, (∏ i ∈ range 3, ∏ j ∈ range 3, if i < j ∧ pD k j ≤ pD k i then -1 else 1) * ∑ i ∈ range 3, ∑ m ∈ range 3, if pD k i = m then cfD a b k i * F i m else 0
  · simp only [CCD,sum_mul,mul_sum]; symm; rw [sum_comm]; sc i h; rw [sum_comm]; sc m h; sc k h; rw [← sgD]; /-> i : ℕ;  h✝¹ : i < 3;  m : ℕ;  h✝ : m < 3;  k : ℕ;  h : k < 6  ⊢ (sgD k * …) = (if pD k i = m then sgD k * cfD a b k i else 0) * F i m -/ split_ifs <;> ring
  --> k : ℕ;  s : Equiv.Perm (Fin 3);  e : ∀ (i : Fin 3), pD k ↑i = ↑(s i)
  --> ⊢ (∑ i ∈ range 3, ∑ m ∈ range 3, if pD k i = m then cfD a b k i * F i m else 0) = …
  · rw [sum_range]; /-> ⊢ (∑ i, ∑ m ∈ range 3, if pD k ↑i = m then cfD a b k ↑i * F (↑i) m else 0) = … -/ simp only [sum_ite_eq,mem_range,Fin.is_lt,if_true,cfD,prod_range,ovD,e,oSe H (ltD H ha _) (ltD H hb _),eC,Function.comp_apply,stD,Fin.val_inj]
end
abbrev Gp := Equiv.Perm (Fin 5)×Equiv.Perm (Fin 3)
@[irreducible] instance (priority:=high) gpF : Fintype Gp := Fintype.ofFinite _
lemma gpS (f : Gp → ℝ) : ∑ g,f g=∑ a,∑ b,f (a,b) := by rw [← sum_product]; /-> ⊢ ∑ g, f g = ∑ x ∈ univ ×ˢ univ, f x -/ exact sum_congr (by ext; simp only [mem_product,mem_univ,and_self]) fun _ _ => rfl
lemma gpR (f : Gp → ℝ) : ∑ g,f g=∑ b,∑ a,f (a,b) := by rw [gpS,sum_comm]
def emb : Gp →* Equiv.Perm (Fin 8) := (finSumFinEquiv (m:=5) (n:=3)).permCongrHom.toMonoidHom.comp (Equiv.Perm.sumCongrHom _ _)
def up5 (i : Fin 5) : Fin 8 := finSumFinEquiv (m:=5) (n:=3) (.inl i)
def dn3 (i : Fin 3) : Fin 8 := finSumFinEquiv (m:=5) (n:=3) (.inr i)
lemma embU (g i) : emb g (up5 i)=up5 (g.1 i) := by fin_cases i <;> rfl
lemma embD (g i) : emb g (dn3 i)=dn3 (g.2 i) := by fin_cases i <;> rfl
lemma apU (u v i) : ap8 u v (up5 i)=u i := by fin_cases i <;> rfl
lemma apD (u v i) : ap8 u v (dn3 i)=v i := by fin_cases i <;> rfl
lemma ud8 : ∀ i,(∃ j,i=up5 j) ∨ ∃ j,i=dn3 j := by decide
lemma apE (u v g) : ap8 u v∘emb g=ap8 (u∘g.1) (v∘g.2) := by
  ext i; /-> i : Fin 8  ⊢ (ap8 u v ∘ ⇑(emb g)) i = ap8 (u ∘ ⇑g.1) (v ∘ ⇑g.2) i -/ rcases ud8 i with ⟨j,rfl⟩|⟨j,rfl⟩ <;> simp [embU,embD,apU,apD]
def sgG (g : Gp) := sgn g.1*sgn g.2
lemma sgM (g h) : sgG (g*h)=sgG g*sgG h := by simp [sgG,sgn]; /-> ⊢ ↑↑(Equiv.Perm.sign g.1) * ↑↑(Equiv.Perm.sign h.1) * (↑↑(Equiv.Perm.sign g.2) * ↑↑(Equiv.Perm.sign h.2)) = ↑↑(Equiv.Perm.sign g.1) * ↑↑(Equiv.Perm.sign g.2) * (↑↑(Equiv.Perm.sign h.1) * ↑↑(Equiv.Perm.sign h.2)) -/ ring
lemma sgQ (g) : sgG g*sgG g=1 := by rw [← sgM]; simp only [sgG,sgn,Prod.fst_mul,Prod.snd_mul,map_mul,Int.units_mul_self]; /-> ⊢ ↑↑1 * ↑↑1 = 1 -/ simp
def asy (e : (Fin 8 → ℕ) → (Fin 8 → ℕ) → ℝ) (u v : Fin 8 → ℕ) := ∑ g,sgG g*e u (v∘emb g)
lemma dSHe (H : Facts) {a b c d} (ha : a<nUp) (hb : b<nUp) (hc : c<nDn) (hd : d<nDn) : dS a c b d=asy sS (ap8 (stU a) (stD c)) (ap8 (stU b) (stD d)) ∧ dH a c b d=asy sH (ap8 (stU a) (stD c)) (ap8 (stU b) (stD d)) := by
  simp only [asy,apE,sSa,sHa,gpS,sgG]; constructor
  --> ⊢ dS a c b d = ∑ x, ∑ x_1, sgn x * sgn x_1 * (sS (stU a) (stU b ∘ ⇑x) * sS (stD c) (stD d ∘ ⇑x_1))
  · rw [dS,SSUe H ha hb,SSDe H hc hd,sum_mul_sum]; sc s h; sc t h; /-> s : Equiv.Perm (Fin 5);  h✝ : s ∈ univ;  t : Equiv.Perm (Fin 3);  h : t ∈ univ  ⊢ sgn s * sS (stU a) (stU b ∘ ⇑s) * (sgn t * sS (stD c) (stD d ∘ ⇑t)) = sgn s * sgn t * (sS (stU a) (stU b ∘ ⇑s) * sS (stD c) (stD d ∘ ⇑t)) -/ ring
  --> ⊢ dH a c b d = ∑ x, ∑ x_1, sgn x * sgn x_1 * (sH (stU a) (stU b ∘ ⇑x) * sS (stD c) (stD d ∘ ⇑x_1) + sS (stU a) (stU b ∘ ⇑x) * sH (stD c) (stD d ∘ ⇑x_1) + ∑ x_2, eC (uo ∘ stU a) (uo ∘ stU b ∘ ⇑x) x_2 * ∑ x_3, eC (uo ∘ stD c) (uo ∘ stD d ∘ ⇑x_1) x_3 * EV (uo (stD c x_3)) (uo ((stD d ∘ ⇑x_1) x_3)) (uo (stU a x_2)) (uo ((stU b ∘ ⇑x) x_2)))
  · rw [dH,SSUe H ha hb,SSDe H hc hd,HHUe H ha hb,HHDe H hc hd,sum_mul_sum,sum_mul_sum,CCUe H ha hb]
    --> ⊢ ∑ i, ∑ j, sgn i * sH (stU a) (stU b ∘ ⇑i) * (sgn j * sS (stD c) (stD d ∘ ⇑j)) + ∑ i, ∑ j, sgn i * sS (stU a) (stU b ∘ ⇑i) * (sgn j * sH (stD c) (stD d ∘ ⇑j)) + ∑ s, sgn s * ∑ i, eC (uo ∘ stU a) (uo ∘ stU b ∘ ⇑s) i * ∑ j ∈ range 3, ∑ n ∈ range 3, CCD c d j n * oV (sD c j) (sD d n) (sU a ↑i) (sU b ↑(s i)) = …
    simp only [CCDe H hc hd,oVe H (ltD H hc _) (ltD H hd _) (ltU H ha _) (ltU H hb _),← sum_add_distrib]; sc s h
    --> s : Equiv.Perm (Fin 5);  h : s ∈ univ  ⊢ (long)
    simp only [mul_add,mul_sum]; rw [sum_comm,← sum_add_distrib]; sc t h
    --> t : Equiv.Perm (Fin 3);  h : t ∈ univ  ⊢ (long)
    refine congrArg₂ (·+·) (by ring) ?_; sc i h; sc j h; simp only [Function.comp_apply,stU,stD]; /-> i : Fin 5;  h✝ : i ∈ univ;  j : Fin 3;  h : j ∈ univ  ⊢ sgn s * (eC (uo ∘ stU a) (uo ∘ stU b ∘ ⇑s) i * (sgn t * (eC (uo ∘ stD c) (uo ∘ stD d ∘ ⇑t) j * EV (uo (sD c ↑j)) (uo (sD d ↑(t j))) (uo (sU a ↑i)) (uo (sU b ↑(s i)))))) = sgn s * sgn t * (eC (uo ∘ stU a) (uo ∘ stU b ∘ ⇑s) i * (eC (uo ∘ stD c) (uo ∘ stD d ∘ ⇑t) j * EV (uo (sD c ↑j)) (uo (sD d ↑(t j))) (uo (sU a ↑i)) (uo (sU b ↑(s i))))) -/ ring
lemma QFasy {ι : Type} (s : Finset ι) (c : ι → ℝ) (u : ι → Fin 8 → ℕ) (e : (Fin 8 → ℕ) → (Fin 8 → ℕ) → ℝ) (p : ∀ u v (p : Equiv.Perm (Fin 8)),e (u∘p) (v∘p)=e u v) :
    QF (s×ˢ(univ:Finset Gp)) (fun t => c t.1*sgG t.2) (fun a b => e (u a.1∘emb a.2) (u b.1∘emb b.2))=Fintype.card Gp*∑ a∈s,c a*∑ b∈s,c b*asy e (u a) (u b) := by
  rw [QF,sum_product,mul_sum]; sc a h
  --> a : ι;  h : a ∈ s
  --> ⊢ ∑ y, ∑ j ∈ s ×ˢ univ, c (a, y).1 * sgG (a, y).2 * e (u (a, y).1 ∘ ⇑(emb (a, y).2)) (u j.1 ∘ ⇑(emb j.2)) * (c j.1 * sgG j.2) = ↑(Fintype.card Gp) * (c a * ∑ b ∈ s, c b * asy e (u a) (u b))
  have z {T : Type} [Fintype T] (r : ℝ) : Fintype.card T*r=∑ _t : T,r := by simp
  rw [z]; sc g h
  --> g : Gp;  h : g ∈ univ
  --> ⊢ ∑ j ∈ s ×ˢ univ, c (a, g).1 * sgG (a, g).2 * e (u (a, g).1 ∘ ⇑(emb (a, g).2)) (u j.1 ∘ ⇑(emb j.2)) * (c j.1 * sgG j.2) = c a * ∑ b ∈ s, c b * asy e (u a) (u b)
  simp only [sum_product,asy,mul_sum]; sc b h; rw [← Equiv.sum_comp (Equiv.mulRight g)]; sc k h
  --> b : ι;  h✝ : b ∈ s;  k : Gp;  h : k ∈ univ
  --> ⊢ c a * sgG g * e (u a ∘ ⇑(emb g)) (u b ∘ ⇑(emb ((Equiv.mulRight g) k))) * (c b * sgG ((Equiv.mulRight g) k)) = c a * (c b * (sgG k * e (u a) (u b ∘ ⇑(emb k))))
  simp only [Equiv.coe_mulLeft,one_mul,Equiv.coe_mulRight,map_mul,Equiv.Perm.coe_mul,sgM]; rw [← Function.comp_assoc,p]
  --> ⊢ c a * sgG g * e (u a) (u b ∘ ⇑(emb k)) * (c b * (sgG k * sgG g)) = …
  linear_combination c a*c b*sgG k*e (u a) (u b∘emb k)*sgQ g
def Asy (F : Cf → ℝ) (x : Cf) := ∑ g,sgG g*F (x∘emb g)
lemma swU : ∀ i j,emb (Equiv.swap i j,1)=Equiv.swap (up5 i) (up5 j) := by decide +kernel
lemma swD : ∀ i j,emb (1,Equiv.swap i j)=Equiv.swap (dn3 i) (dn3 j) := by decide +kernel
lemma up5l : ∀ i,(up5 i).1<5 := by decide
lemma dn3l : ∀ i,¬(dn3 i).1<5 := by decide
lemma AsyP (F) : Pauli 5 (Asy F) := by
  have h (g) (x : Cf) (e : sgG g= -1) : Asy F (x∘emb g)= -Asy F x := by
    symm; rw [Asy,← Equiv.sum_comp (Equiv.mulLeft g)]; /-> ⊢ -∑ i, sgG ((Equiv.mulLeft g) i) * F (x ∘ ⇑(emb ((Equiv.mulLeft g) i))) = Asy F (x ∘ ⇑(emb g)) -/ simp [Asy,sgM,e,Function.comp_assoc]
  intro i j n e x
  --> i j : Fin 8;  n : i ≠ j;  e : ↑i < 5 ↔ ↑j < 5;  x : Fin 8 → Space
  --> ⊢ Asy F (x ∘ ⇑(Equiv.swap i j)) = -Asy F x
  rcases ud8 i with ⟨i,rfl⟩|⟨i,rfl⟩ <;> rcases ud8 j with ⟨j,rfl⟩|⟨j,rfl⟩
  --> i j : Fin 5;  n : up5 i ≠ up5 j;  e : ↑(up5 i) < 5 ↔ ↑(up5 j) < 5
  --> ⊢ Asy F (x ∘ ⇑(Equiv.swap (up5 i) (up5 j))) = -Asy F x
  · rw [← swU,h]; /-> ⊢ sgG (Equiv.swap i j, 1) = -1 -/ simp [sgG,sgn,ne_of_apply_ne _ n]
  --> i : Fin 5;  j : Fin 3;  n : up5 i ≠ dn3 j;  e : ↑(up5 i) < 5 ↔ ↑(dn3 j) < 5
  --> ⊢ Asy F (x ∘ ⇑(Equiv.swap (up5 i) (dn3 j))) = -Asy F x
  · exact (dn3l _ (e.1 (up5l _))).elim
  --> i : Fin 3;  j : Fin 5;  n : dn3 i ≠ up5 j;  e : ↑(dn3 i) < 5 ↔ ↑(up5 j) < 5
  --> ⊢ Asy F (x ∘ ⇑(Equiv.swap (dn3 i) (up5 j))) = -Asy F x
  · exact (dn3l _ (e.2 (up5l _))).elim
  --> i j : Fin 3;  n : dn3 i ≠ dn3 j;  e : ↑(dn3 i) < 5 ↔ ↑(dn3 j) < 5
  --> ⊢ Asy F (x ∘ ⇑(Equiv.swap (dn3 i) (dn3 j))) = -Asy F x
  · rw [← swD,h]; /-> ⊢ sgG (1, Equiv.swap i j) = -1 -/ simp [sgG,sgn,ne_of_apply_ne _ n]
lemma AsyF (F : Cf → ℝ) (h : ∀ j,∃ p,∀ x : Cf,F (x∘Equiv.swap (up5 p) (dn3 j))=F x) : PureSpin 5 (Asy F) := by
  intro j l x
  --> j : Fin 8;  l : 5 ≤ ↑j;  x : Fin 8 → Space
  --> ⊢ Asy F x = ∑ i with ↑i < 5, Asy F (x ∘ ⇑(Equiv.swap i j))
  rcases ud8 j with ⟨j,rfl⟩|⟨j,rfl⟩; /-> j : Fin 5;  l : 5 ≤ ↑(up5 j)  ⊢ Asy F x = ∑ i with ↑i < 5, Asy F (x ∘ ⇑(Equiv.swap i (up5 j))) -/ exact absurd (up5l j) l.not_gt
  --> j : Fin 3;  l : 5 ≤ ↑(dn3 j)  ⊢ Asy F x = ∑ i with ↑i < 5, Asy F (x ∘ ⇑(Equiv.swap i (dn3 j)))
  rw [show univ.filter (fun i : Fin 8 => i.1<5)=univ.image up5 by decide,sum_image (Function.Injective.injOn (by decide))]
  --> ⊢ Asy F x = ∑ x_1, Asy F (x ∘ ⇑(Equiv.swap (up5 x_1) (dn3 j)))
  simp only [Asy]; rw [sum_comm]; simp only [gpR]; sc t ht
  --> t : Equiv.Perm (Fin 3);  ht : t ∈ univ
  --> ⊢ ∑ a, sgG (a, t) * F (x ∘ ⇑(emb (a, t))) = ∑ a, ∑ x_1, sgG (a, t) * F (… ∘ ⇑(emb (a, t)))
  obtain ⟨j,rfl⟩ := t.surjective j
  --> l : 5 ≤ ↑(dn3 (t j))
  --> ⊢ … = ∑ a, ∑ x_1, sgG (a, t) * F ((x ∘ ⇑(Equiv.swap (up5 x_1) (dn3 (t j)))) ∘ ⇑(emb (a, t)))
  obtain ⟨p,hp⟩ := h j
  --> p : Fin 5;  hp : ∀ (x : Cf), F (x ∘ ⇑(Equiv.swap (up5 p) (dn3 j))) = F x
  have e (s) : ∑ i,sgG (s,t)*F ((x∘Equiv.swap (up5 i) (dn3 (t j)))∘emb (s,t))=∑ i,sgG (s,t)*F (x∘⇑(emb (s,t)*Equiv.swap (up5 i) (dn3 j))) := by
    rw [← Equiv.sum_comp s]; sc i h; rw [Equiv.mul_swap_eq_swap_mul,embU,embD]; /-> i : Fin 5;  h : i ∈ univ  ⊢ sgG (s, t) * F ((x ∘ ⇑(Equiv.swap (up5 (s i)) (dn3 (t j)))) ∘ ⇑(emb (s, t))) = sgG (s, t) * F (x ∘ ⇑(Equiv.swap (up5 ((s, t).1 i)) (dn3 ((s, t).2 j)) * emb (s, t))) -/ rfl
  have q (g : Equiv.Perm (Fin 8)) : F (x∘⇑(g*Equiv.swap (up5 p) (dn3 j)))=F (x∘g) := hp (x∘g)
  simp only [e]; rw [sum_comm,Fintype.sum_eq_single p]; /-> ⊢ … = ∑ x_1, sgG (x_1, t) * F (x ∘ ⇑(emb (x_1, t) * Equiv.swap (up5 p) (dn3 j))) -/ simp only [q]
  --> ⊢ ∀ (x_1 : Fin 5), x_1 ≠ p → ∑ x_2, sgG (x_2, t) * F (x ∘ ⇑(emb (x_2, t) * Equiv.swap (up5 x_1) (dn3 j))) = 0
  intro i n
  --> i : Fin 5;  n : i ≠ p
  --> ⊢ ∑ x_1, sgG (x_1, t) * F (x ∘ ⇑(emb (x_1, t) * Equiv.swap (up5 i) (dn3 j))) = 0
  have w : ∀ i p j,i≠p → Equiv.swap (up5 i) (up5 p)*Equiv.swap (up5 i) (dn3 j)=Equiv.swap (up5 i) (dn3 j)*Equiv.swap (up5 p) (dn3 j) := by decide +kernel
  rw [← CharZero.eq_neg_self_iff,← sum_neg_distrib,← Equiv.sum_comp (Equiv.mulRight (Equiv.swap i p))]; sc s hs
  --> s : Equiv.Perm (Fin 5);  hs : s ∈ univ
  --> ⊢ sgG ((Equiv.mulRight (Equiv.swap i p)) s, t) * F (x ∘ ⇑(emb ((Equiv.mulRight (Equiv.swap i p)) s, t) * Equiv.swap (up5 i) (dn3 j))) = -(sgG (s, t) * F (x ∘ ⇑(emb (s, t) * Equiv.swap (up5 i) (dn3 j))))
  rw [show (Equiv.mulRight (Equiv.swap i p) s,t)=(s,t)*(Equiv.swap i p,1) by simp,map_mul,swU,mul_assoc,w i p j n,← mul_assoc,q,sgM]; /-> ⊢ sgG (s, t) * sgG (Equiv.swap i p, 1) * … = -(sgG (s, t) * F (x ∘ ⇑(emb (s, t) * Equiv.swap (up5 i) (dn3 j)))) -/ simp [sgG,sgn,n]
end

noncomputable section
open MeasureTheory Finset Real
set_option maxHeartbeats 200000
open Numerics
lemma La00 {g} (o : Oz g) (p x) : La p 0 (g x 0)*La p 0 (g x 1)=La p 0 (x 0)*La p 0 (x 1) := by
  simp only [La0,← exp_add]; congr 1; /-> ⊢ -p * (g x).ofLp 0 ^ 2 + -p * (g x).ofLp 1 ^ 2 = -p * x.ofLp 0 ^ 2 + -p * x.ofLp 1 ^ 2 -/ linear_combination -p*o.2 x x
lemma osig (H : Facts) {o g} (h : o<nU) (t : oty o=0) (z : Oz g) (x) : (uo o).1 (g x)=(uo o).1 x := by
  simp only [uo,ao,aD,dsv]; sc a ha
  --> a : ℕ;  ha : a < ucn o
  --> ⊢ ucf o a * ∑ i ∈ range (nt (uid o a)), tc (uid o a) i * ↑(hg (al (sh (uid o a))) (ce (sh (uid o a))) (ti (uid o a) i + 0) (tj (uid o a) i + 0) (tk (uid o a) i + 0)) (g x) = ucf o a * ∑ i ∈ range (nt (uid o a)), tc (uid o a) i * ↑(hg (al (sh (uid o a))) (ce (sh (uid o a))) (ti (uid o a) i + 0) (tj (uid o a) i + 0) (tk (uid o a) i + 0)) x
  simp only [(fa16 H o h).1.resolve_left (not_not.2 t) a ha,sum_range_one,hg,HG,add_zero,La00 z,z.1]
lemma opi (H : Facts) {o g} (h : o<nU) (t : oty o=1) (z : Oz g) : ∃ R : Space → ℝ,∀ x,R (g x)=R x ∧ (uo o).1 x=x 0*R x ∧ (uo (o+1)).1 x=x 1*R x := by
  obtain ⟨e,f⟩ := (fa16 H o h).2.resolve_left (not_not.2 t)
  --> e : ucn (o + 1) = ucn o
  --> f : ∀ a < ucn o, (nt (uid o a) = 1 ∧ tc (uid o a) 0 = 1 ∧ ti (uid o a) 0 = 1 ∧ tj (uid o a) 0 = 0) ∧ (nt (uid (o + 1) a) = 1 ∧ tc (uid (o + 1) a) 0 = 1 ∧ ti (uid (o + 1) a) 0 = 0 ∧ tj (uid (o + 1) a) 0 = 1) ∧ ucf (o + 1) a = ucf o a ∧ sh (uid (o + 1) a) = sh (uid o a) ∧ tk (uid (o + 1) a) 0 = tk (uid o a) 0
  refine ⟨fun x => ∑ a∈range (ucn o),ucf o a*2*al (sh (uid o a))*HG (al (sh (uid o a))) (ce (sh (uid o a))) 0 0 (tk (uid o a) 0) x,fun x => ⟨by simp only [HG,La00 z,z.1],?_,?_⟩⟩
  --> x : Space
  --> ⊢ ↑(uo o) x = x.ofLp 0 * (fun x => ∑ a ∈ range (ucn o), ucf o a * 2 * al (sh (uid o a)) * HG (al (sh (uid o a))) (ce (sh (uid o a))) 0 0 (tk (uid o a) 0) x) x
  all_goals
    simp only [uo,ao,aD,dsv,e]; rw [mul_sum]; sc a ha
    simp only [f a ha,sum_range_one,hgv (fa1 H _ (fa13 H o h a ha).1).1,HG,add_zero,LaS]; push_cast; ring
def gem (k g) (x y : Space) := ∑ j∈range (gn k g),(uo (ga k g j)).1 x*(uo (gb k g j)).1 y
lemma gemO (H : Facts) {k r} (h : k<nK) (z : Oz r) (g) (l : g<4) (x y) : gem k g (r x) (r y)=gem k g x y := by
  obtain ⟨a,b,c,d,e,f,-⟩ := fa17 H k h g l
  --> a : ka k g < nU;  b : kb k g < nU;  c : kp k g < 2;  d : ks k g < 2;  e : oty (ka k g) = kp k g
  --> f : oty (kb k g) = kp k g
  unfold gem gn ga gb
  --> ⊢ ∑ j ∈ range ((kp k g + 1) * (ks k g + 1)), ↑(uo ((if j ≤ kp k g then ka k g else kb k g) + j % (kp k g + 1))) (r x) * ↑(uo ((if j ≤ kp k g then kb k g else ka k g) + j % (kp k g + 1))) (r y) = ∑ j ∈ range ((kp k g + 1) * (ks k g + 1)), ↑(uo ((if j ≤ kp k g then ka k g else kb k g) + j % (kp k g + 1))) x * ↑(uo ((if j ≤ kp k g then kb k g else ka k g) + j % (kp k g + 1))) y
  generalize kp k g=p at *; generalize ks k g=s at *
  --> p : ℕ;  c : p < 2;  e : oty (ka k g) = p;  f : oty (kb k g) = p;  s : ℕ;  d : s < 2
  --> ⊢ ∑ j ∈ range ((p + 1) * (s + 1)), ↑(uo ((if j ≤ p then ka k g else kb k g) + j % (p + 1))) (r x) * ↑(uo ((if j ≤ p then kb k g else ka k g) + j % (p + 1))) (r y) = ∑ j ∈ range ((p + 1) * (s + 1)), ↑(uo ((if j ≤ p then ka k g else kb k g) + j % (p + 1))) x * ↑(uo ((if j ≤ p then kb k g else ka k g) + j % (p + 1))) y
  obtain rfl|rfl : p=0 ∨ p=1 := by omega
  --> ⊢ ∑ j ∈ range ((0 + 1) * (s + 1)), ↑(uo ((if j ≤ 0 then ka k g else kb k g) + j % (0 + 1))) (r x) * ↑(uo ((if j ≤ 0 then kb k g else ka k g) + j % (0 + 1))) (r y) = ∑ j ∈ range ((0 + 1) * (s + 1)), ↑(uo ((if j ≤ 0 then ka k g else kb k g) + j % (0 + 1))) x * ↑(uo ((if j ≤ 0 then kb k g else ka k g) + j % (0 + 1))) y
  · interval_cases s <;> simp [sum_range_succ,osig H a e z,osig H b f z]
  --> ⊢ ∑ j ∈ range ((1 + 1) * (s + 1)), ↑(uo ((if j ≤ 1 then ka k g else kb k g) + j % (1 + 1))) (r x) * ↑(uo ((if j ≤ 1 then kb k g else ka k g) + j % (1 + 1))) (r y) = ∑ j ∈ range ((1 + 1) * (s + 1)), ↑(uo ((if j ≤ 1 then ka k g else kb k g) + j % (1 + 1))) x * ↑(uo ((if j ≤ 1 then kb k g else ka k g) + j % (1 + 1))) y
  · obtain ⟨R,A⟩ := opi H a e z; obtain ⟨S,B⟩ := opi H b f z
    --> R : Space → ℝ
    --> A : ∀ (x : Space), R (r x) = R x ∧ ↑(uo (ka k g)) x = x.ofLp 0 * R x ∧ ↑(uo (ka k g + 1)) x = x.ofLp 1 * R x
    --> S : Space → ℝ
    --> B : ∀ (x : Space), S (r x) = S x ∧ ↑(uo (kb k g)) x = x.ofLp 0 * S x ∧ ↑(uo (kb k g + 1)) x = x.ofLp 1 * S x
    interval_cases s <;> simp [sum_range_succ,A,B]
    --> d : 0 < 2
    --> ⊢ (r x).ofLp 0 * R x * ((r y).ofLp 0 * S y) + (r x).ofLp 1 * R x * ((r y).ofLp 1 * S y) = x.ofLp 0 * R x * (y.ofLp 0 * S y) + x.ofLp 1 * R x * (y.ofLp 1 * S y)
    · linear_combination R x*S y*z.2 x y
    --> d : 1 < 2
    --> ⊢ (r x).ofLp 0 * R x * ((r y).ofLp 0 * S y) + (r x).ofLp 1 * R x * ((r y).ofLp 1 * S y) + (r x).ofLp 0 * S x * ((r y).ofLp 0 * R y) + (r x).ofLp 1 * S x * ((r y).ofLp 1 * R y) = x.ofLp 0 * R x * (y.ofLp 0 * S y) + x.ofLp 1 * R x * (y.ofLp 1 * S y) + x.ofLp 0 * S x * (y.ofLp 0 * R y) + x.ofLp 1 * S x * (y.ofLp 1 * R y)
    · linear_combination (R x*S y+S x*R y)*z.2 x y
lemma gemS (H : Facts) {k} (h : k<nK) (g) (l : g<3) (x y) : gem k g x y=gem k g y x := by
  obtain ⟨-,-,c,d,-,-,e⟩ := fa17 H k h g (by omega)
  --> c : kp k g < 2;  d : ks k g < 2;  e : g = 3 ∨ ks k g = 1 ∨ ka k g = kb k g
  unfold gem gn ga gb
  --> ⊢ ∑ j ∈ range ((kp k g + 1) * (ks k g + 1)), ↑(uo ((if j ≤ kp k g then ka k g else kb k g) + j % (kp k g + 1))) x * ↑(uo ((if j ≤ kp k g then kb k g else ka k g) + j % (kp k g + 1))) y = ∑ j ∈ range ((kp k g + 1) * (ks k g + 1)), ↑(uo ((if j ≤ kp k g then ka k g else kb k g) + j % (kp k g + 1))) y * ↑(uo ((if j ≤ kp k g then kb k g else ka k g) + j % (kp k g + 1))) x
  generalize kp k g=p at *; generalize ks k g=s at *
  --> p : ℕ;  c : p < 2;  s : ℕ;  d : s < 2;  e : g = 3 ∨ s = 1 ∨ ka k g = kb k g
  --> ⊢ ∑ j ∈ range ((p + 1) * (s + 1)), ↑(uo ((if j ≤ p then ka k g else kb k g) + j % (p + 1))) x * ↑(uo ((if j ≤ p then kb k g else ka k g) + j % (p + 1))) y = ∑ j ∈ range ((p + 1) * (s + 1)), ↑(uo ((if j ≤ p then ka k g else kb k g) + j % (p + 1))) y * ↑(uo ((if j ≤ p then kb k g else ka k g) + j % (p + 1))) x
  rcases e with e|rfl|e; /-> e : g = 3 -/ omega
  --> d : 1 < 2  ⊢ ∑ j ∈ range ((p + 1) * (1 + 1)), … = ∑ j ∈ range ((p + 1) * (1 + 1)), …
  · interval_cases p <;> simp [sum_range_succ] <;> ring
  --> e : ka k g = kb k g
  · interval_cases p <;> interval_cases s <;> simp [sum_range_succ,e] <;> ring
def Phi (x : Cf) := ∑ k∈range nK,kc k*(gem k 0 (x 0) (x 5)*(gem k 1 (x 1) (x 6)*(gem k 2 (x 2) (x 7)*gem k 3 (x 3) (x 4))))
lemma PhiG (H : Facts) : Good (Asy Phi) := by
  refine ⟨AsyP _,AsyF _ fun j => ⟨j.castAdd 2,fun x => ?_⟩,fun g z x => ?_⟩
  --> j : Fin 3;  x : Cf  ⊢ Phi (x ∘ ⇑(Equiv.swap (up5 (Fin.castAdd 2 j)) (dn3 j))) = Phi x
  · rw [(by decide : ∀ j : Fin 3,up5 (j.castAdd 2)=![0,1,2] j),(by decide : ∀ j,dn3 j=![5,6,7] j)]
    --> ⊢ Phi (x ∘ ⇑(Equiv.swap (![0, 1, 2] j) (![5, 6, 7] j))) = Phi x
    unfold Phi; sc k h
    --> k : ℕ;  h : k < nK  ⊢ (long)
    fin_cases j <;> simp [Equiv.swap_apply_def,gemS H h 0 (by omega) (x 5),gemS H h 1 (by omega) (x 6),gemS H h 2 (by omega) (x 7)]
  --> g : Space → Space;  z : Oz g;  x : Fin 8 → Space  ⊢ Asy Phi (g ∘ x) = Asy Phi x
  · unfold Asy Phi; sc s h; refine congrArg _ ?_; sc k h; /-> s : Gp;  h✝ : s ∈ univ;  k : ℕ;  h : k < nK  ⊢ (long) -/ simp (disch:=omega) only [Function.comp_apply,gemO H h z]
abbrev Tix := (_:ℕ)×(_:ℕ)×(_:ℕ)×(_:ℕ)×ℕ
def tix : Finset Tix := (range nK).sigma fun k => (range (gn k 0)).sigma fun _ => (range (gn k 1)).sigma fun _ => (range (gn k 2)).sigma fun _ => range (gn k 3)
def tstr (t : Tix) := ap8 (stU (iU t.1 t.2.1 t.2.2.1 t.2.2.2.1 t.2.2.2.2)) (stD (iD t.1 t.2.1 t.2.2.1 t.2.2.2.1 t.2.2.2.2))
lemma tixs (F : Tix → ℝ) : ∑ t∈tix,kc t.1*F t=∑ k∈range nK,kc k*∑ a∈range (gn k 0),∑ b∈range (gn k 1),∑ c∈range (gn k 2),∑ d∈range (gn k 3),F ⟨k,a,b,c,d⟩ := by simp only [tix,sum_sigma,mul_sum]
lemma Phie (H : Facts) (x) : Phi x=∑ t∈tix,kc t.1*∏ i,(uo (tstr t i)).1 (x i) := by
  rw [tixs,Phi]; sc k h; refine congrArg _ ?_; simp only [gem,sum_mul]; simp only [mul_sum]; sc a ha; sc b hb; sc c hc; sc d hd
  --> k : ℕ;  h : k < nK;  a : ℕ;  ha : a < gn k 0;  b : ℕ;  hb : b < gn k 1;  c : ℕ;  hc : c < gn k 2
  --> d : ℕ;  hd : d < gn k 3
  --> ⊢ ↑(uo (ga k 0 a)) (x 0) * ↑(uo (gb k 0 a)) (x 5) * (↑(uo (ga k 1 b)) (x 1) * ↑(uo (gb k 1 b)) (x 6) * (↑(uo (ga k 2 c)) (x 2) * ↑(uo (gb k 2 c)) (x 7) * (↑(uo (ga k 3 d)) (x 3) * ↑(uo (gb k 3 d)) (x 4)))) = ∏ i, ↑(uo (tstr ⟨k, ⟨a, ⟨b, ⟨c, d⟩⟩⟩⟩ i)) (x i)
  simp [Fin.prod_univ_eight,tstr,ap8,stU,stD,fa18 H k h a ha b hb c hc d hd]; /-> ⊢ … = ↑(uo (ga k 0 a)) (x 0) * ↑(uo (ga k 1 b)) (x 1) * ↑(uo (ga k 2 c)) (x 2) * ↑(uo (ga k 3 d)) (x 3) * ↑(uo (gb k 3 d)) (x 4) * ↑(uo (gb k 0 a)) (x 5) * ↑(uo (gb k 1 b)) (x 6) * ↑(uo (gb k 2 c)) (x 7) -/ ring
lemma upper (H : Facts) (B : BddBelow (states.energy '' {f | states.IsState f})) : quantity≤totH/totS+14/2.874 := by
  let s := tix×ˢ(univ:Finset Gp); let c (t : Tix×Gp) := kc t.1.1*sgG t.2; let u (t : Tix×Gp) := tstr t.1∘emb t.2
  have e : (wf s c u).1=Asy Phi := by
    ext x; rw [wf,dsv,sum_product_right,Asy,← Equiv.sum_comp (Equiv.inv Gp)]; sc g h; rw [Phie H,mul_sum]; sc t h
    --> x : Cf;  g : Gp;  h✝ : g ∈ univ;  t : Tix;  h : t ∈ tix
    --> ⊢ c (t, (Equiv.inv Gp) g) * ↑(prd (uo ∘ u (t, (Equiv.inv Gp) g))) x = sgG g * (kc t.fst * ∏ i, ↑(uo (tstr t i)) ((x ∘ ⇑(emb g)) i))
    rw [prdv,← Equiv.prod_comp (emb g)]; simp [c,u,sgG,sgn]; /-> ⊢ kc t.fst * (↑↑(Equiv.Perm.sign g.1) * ↑↑(Equiv.Perm.sign g.2)) * ∏ x_1, ↑(uo (tstr t x_1)) (x ((emb g) x_1)) = ↑↑(Equiv.Perm.sign g.1) * ↑↑(Equiv.Perm.sign g.2) * (kc t.fst * ∏ x_1, ↑(uo (tstr t x_1)) (x ((emb g) x_1))) -/ ring
  have T : totS=∑ a∈tix,kc a.1*∑ b∈tix,kc b.1*asy sS (tstr a) (tstr b) ∧ totH=∑ a∈tix,kc a.1*∑ b∈tix,kc b.1*asy sH (tstr a) (tstr b) := by
    simp only [tixs,totS,totH]; constructor
    all_goals
      sc k h; refine congrArg _ ?_; sc a ha; sc b hb; sc c hc; sc d hd; have A := fa18 H k h a ha b hb c hc d hd
      sc k h; refine congrArg _ ?_; sc a ha; sc b hb; sc c hc; sc d hd; have B := fa18 H k h a ha b hb c hc d hd
      simp only [dSHe H A.1 B.1 A.2.1 B.2.1,tstr]
  have a : QF s c (fun a b => sS (u a) (u b))=Fintype.card Gp*totS := by rw [T.1]; /-> ⊢ (QF s c fun a b => sS (u a) (u b)) = ↑(Fintype.card Gp) * ∑ a ∈ tix, kc a.fst * ∑ b ∈ tix, kc b.fst * asy sS (tstr a) (tstr b) -/ exact QFasy tix (fun t => kc t.1) tstr sS sSp
  have b : QF s c (fun a b => sH (u a) (u b))=Fintype.card Gp*totH := by rw [T.2]; /-> ⊢ (QF s c fun a b => sH (u a) (u b)) = ↑(Fintype.card Gp) * ∑ a ∈ tix, kc a.fst * ∑ b ∈ tix, kc b.fst * asy sH (tstr a) (tstr b) -/ exact QFasy tix (fun t => kc t.1) tstr sH sHp
  clear_value s c u
  have d (i k) : pD8 (wf s c u).1 i k=(wd s c u i k).1 := funext (wfD s c u i k)
  have r := cutoff B (f:=(wf s c u).1) (wfC s c u) (e ▸ PhiG H) (dec _) (fun i k => by rw [d]; exact dec _) (wfS s c u) ((wfE s c u).cg fun x => by simp only [eD,d])
  --> r : (0 < QF s c fun a b => sS (u a) (u b)) → quantity ≤ ((QF s c fun a b => sH (u a) (u b)) + 14 / 2.874 * QF s c fun a b => sS (u a) (u b)) / QF s c fun a b => sS (u a) (u b)
  have p := (fa20 H).1; have q : (0:ℝ)<Fintype.card Gp := Nat.cast_pos.2 Fintype.card_pos
  --> p : 0 < totS
  rw [a,b] at r; generalize (Fintype.card Gp:ℝ)=n at q r
  --> n : ℝ;  q : 0 < n;  r : 0 < n * totS → quantity ≤ (n * totH + 14 / 2.874 * (n * totS)) / (n * totS)
  refine (r (mul_pos q p)).trans_eq ?_; /-> ⊢ (n * totH + 14 / 2.874 * (n * totS)) / (n * totS) = totH / totS + 14 / 2.874 -/ field_simp
end

noncomputable section
open MeasureTheory Finset Real
set_option maxHeartbeats 200000
theorem main : Facts → Claim (-57.68307) ∧ ¬Claim (-56.41986) := by
  intro H
  --> H : Facts
  have l : ∀ e∈states.energy '' {f | states.IsState f},(-57.68307:ℝ)≤e := by
    rintro _ ⟨f,h,rfl⟩; /-> f : (Fin 8 → Space) → ℝ;  h : f ∈ {f | states.IsState f}  ⊢ -57.68307 ≤ states.energy f -/ exact (fa3 H).2.2.2.2.trans (lower H h)
  have u := (upper H ⟨_,l⟩).trans_lt (fa20 H).2
  --> u : quantity < -56.41986
  exact ⟨Real.le_sInf l (by norm_num),not_le.2 u⟩
end
```
